# Spectral gap of a kinetically constrained spin model in two dimensions: bounds proved in Lean

## Problem

In the two-spin facilitated Fredrickson–Andersen model, each site of the square lattice is empty or full. At rate 1, each site that has at least two empty neighbours among its four is resampled: it becomes empty with probability 7/10, and full otherwise. The product measure in which each site is empty with probability 7/10 is reversible. The number is the spectral gap on the infinite lattice: the infimum, over non-constant functions of finitely many sites, of the Dirichlet form divided by the variance.

## Result

The exact value is between 0.4147350 and 0.4152529. The gap is 0.12% of its size.

## The claim in Lean 4

```lean
import Mathlib

namespace Problem

noncomputable section

abbrev Site := ℤ × ℤ

def box (n : ℕ) : Finset Site := Finset.Icc (-(n : ℤ)) n ×ˢ Finset.Icc (-(n : ℤ)) n

/-- The mean of `g S`, where the set `S` of empty sites contains each site of `box n`
independently with probability 7/10. -/
def mean (n : ℕ) (g : Finset Site → ℝ) : ℝ :=
  ∑ S ∈ (box n).powerset, (7 / 10) ^ S.card * (3 / 10) ^ ((box n).card - S.card) * g S

def neighbours (x : Site) : Finset Site := {x + (1, 0), x - (1, 0), x + (0, 1), x - (0, 1)}

def rate (S : Finset Site) (x : Site) : ℝ := if 2 ≤ (neighbours x ∩ S).card then 1 else 0

/-- The variance of a function `f` of the empty sites of `box n`. -/
def variance (n : ℕ) (f : Finset Site → ℝ) : ℝ := mean n fun S => (f S - mean n f) ^ 2

/-- Its Dirichlet form. The rates in `box n` depend on the sites of `box (n + 1)`. -/
def dirichlet (n : ℕ) (f : Finset Site → ℝ) : ℝ :=
  ∑ x ∈ box n, mean (n + 1) fun S =>
    rate S x * (7 / 10 * (3 / 10)) * (f (insert x (S ∩ box n)) - f ((S ∩ box n).erase x)) ^ 2

end

end Problem

noncomputable def value : ℝ :=
  sInf {r : ℝ | ∃ n f, Problem.variance n f = 1 ∧ r = Problem.dirichlet n f}

def Lower (b : ℝ) : Prop := b ≤ value

def Upper (b : ℝ) : Prop := value ≤ b
```

## Numerical facts for the lower bound

These assertions were checked in ball arithmetic. The proof assumes them, as the proposition `Facts` about exact real numbers, with their definitions in the namespace `Numerics`. A body of `...` stands for an array in the certificate.

```python
bits=64
def sz(i:Nat)->Nat: ...
def fd(f:Nat,i:Nat)->Nat: ...
def kn(n:Nat,f:Nat)->Nat: ...
def nd(n:Nat,i:Nat)->Nat: ...
def bf(g:Nat,h:Nat,f:Nat,w:Nat)->Nat: ...
def sl(i:Nat)->Nat: ...
def xo(l:Nat)->Nat: ...
def xe(l:Nat)->Nat: ...
def d0(i:Nat)->Nat: ...
def d1(i:Nat)->Nat: ...
def d2(i:Nat)->Nat: ...
def tx(g:Nat,x:Nat,y:Nat)->Nat: return x if g==0 or g==4 else 40-y if g==1 or g==7 else 40-x if g==2 or g==6 else y if g==3 or g==5 else 41-x
def ty(g:Nat,x:Nat,y:Nat)->Nat: return y if g==0 or g==6 or g==12 else x if g==1 or g==5 else 40-x if g==3 or g==7 else 40-y
def qx(i:Nat)->Nat: return 21 if i==0 or i==5 or i==8 else 19 if i==1 or i==6 or i==7 else 20
def qy(i:Nat)->Nat: return 21 if i==2 or i==5 or i==6 else 19 if i==3 or i==7 or i==8 else 20
def ux(g:Nat,h:Nat,x:Nat,y:Nat)->Nat: return tx(4*h,tx(g,x,y),ty(g,x,y))
def uy(g:Nat,h:Nat,x:Nat,y:Nat)->Nat: return ty(4*h,tx(g,x,y),ty(g,x,y))
def fe(t:Nat,c:Nat,d:Nat,x:Nat,y:Nat)->Nat: return 1 if (t==0 and c+21<=x) or (t==1 and c+51<=x+y) or (t==2 and x==c%8+26 and y==d%8+26) or (t==3 and (60<x+y or (x+y==60 and 30<x))) else 0
def rf(s:Nat,x:Nat)->Nat: return x+10 if s==0 else 50-x
def inn(f:Nat,x:Nat,y:Nat)->Nat: return 0 if 19+fd(f,6)%4<=x and x<22 and 18<y and y<22 else fe(fd(f,0),fd(f,1)%18+1,fd(f,2),rf(fd(f,3),x if fd(f,5)==0 else y),rf(fd(f,4),y if fd(f,5)==0 else x))
assert 0<sz(0) and fd(0,0)==3 and fd(0,3)==0 and fd(0,4)==0 and fd(0,5)==0 and fd(0,6)==3
assert all(sz(0)<=bf(g,h,f,w) or all(inn(bf(g,h,f,w),x,y)==(0 if w==1 and 18<x and x<22 and 18<y and y<22 else inn(f,ux(g,h,x,y),uy(g,h,x,y))) for x in range(41) for y in range(41)) for g in range(8) for h in range(4) for f in range(sz(0)) for w in range(2))
def kv(n:Nat,g:Nat,h:Nat,f:Nat,w:Nat)->Nat: return kn(n,bf(g,h,f,w)) if bf(g,h,f,w)<sz(0) else 2
def bi(a:Nat,i:Nat)->Nat: return a//2**i%2
@table(8,4,512,sz(0))
def wh(g:Nat,h:Nat,a:Nat,f:Nat)->Nat: return sum(bi(a,i)*inn(f,ux(g,h,qx(i),qy(i)),uy(g,h,qx(i),qy(i))) for i in range(9))
def ks(n:Nat,g:Nat,h:Nat,f:Nat,a:Nat)->Nat: return kv(n,g,h,f,1) if wh(g,h,a,f)==0 else 1
def wt(x:Nat,y:Nat)->Nat: return (8 if y==20 else 2 if y==21 else 4 if y==19 else 0) if x==20 else (1 if y==20 else 16 if y==21 else 32 if y==19 else 0) if x==21 else 0
@table(4,4,512)
def sc(g:Nat,h:Nat,a:Nat)->Nat: return sum(bi(a,i)*wt(ux(g,h,qx(i),qy(i)),uy(g,h,qx(i),qy(i))) for i in range(9))
def sg(h:Nat)->Real: return 1 if h<2 else -1
def zg(v:Nat)->Real: return v//2 if v%2==0 else -(v//2+1)
def dd(i:Nat)->Real: return zg(d0(i)+256*d1(i)+65536*d2(i))
@table(sz(1),64,64)
def XX(l:Nat,i:Nat,j:Nat)->Real: return 0 if i==0 or j==0 or xe(l)==0 else dd(xo(l)+(max(i,j)-1)*max(i,j)//2+min(i,j)-1)*xe(l)/16777216
def cfl(l:Nat,m:Nat,h:Nat,f:Nat)->Nat: return 0 if f==0 else f-1 if kn(m,f-1)+kv(l,0,h,f-1,0)==1 else cfl(l,m,h,f-1)
def okc(l:Nat,m:Nat,h:Nat,f:Nat)->Nat: return 1 if (f<sz(0) and kn(m,f)+kv(l,0,h,f,0)==1) or all(XX(l,sc(0,0,a),sc(0,0,b))==sg(h)*XX(m,sc(0,h,a),sc(0,h,b)) for a in range(512) for b in range(512)) else 0
assert all(okc(l,m,h,cfl(l,m,h,sz(3)))==1 for l in range(sz(1)) for m in range(sz(1)) for h in range(4))
@table(41,41,sz(0))
def it(x:Nat,y:Nat,f:Nat)->Nat: return inn(f,x,y)
def ka(n:Nat,b:Nat,f:Nat)->Nat: return b if f==nd(n,1) else kn(n,f)
def oks(n:Nat,b:Nat,c:Nat)->Nat:
 @table(41,41)
 def al(x:Nat,y:Nat)->Nat: return sum(it(x,y,f) if ka(n,b,f)==0 else 0 for f in range(sz(0)))
 return 1 if c<n and all(kn(c,f)==ka(n,b,f) or (kn(c,f)==0 and all(al(x,y)!=0 or it(x,y,f)==0 for x in range(41) for y in range(41))) or (kn(c,f)==1 and sum(1 if ka(n,b,k)==1 and sum(it(x,y,k) if al(x,y)==0 and it(x,y,f)==0 else 0 for x in range(41) for y in range(41))==0 else 0 for k in range(sz(0)))!=0) for f in range(sz(0))) else 0
@table(4,512,512)
def ag(g:Nat,a:Nat,b:Nat)->Nat: return sum(1 if wt(ux(g,0,qx(i),qy(i)),uy(g,0,qx(i),qy(i)))==0 and bi(a,i)!=bi(b,i) else 0 for i in range(9))
@table(4,512)
def ou(g:Nat,a:Nat)->Nat: return 8*g+sum(bi(a,i)*2**sum(1 if tx(g,qx(j),qy(j))==19 else 0 for j in range(i)) if tx(g,qx(i),qy(i))==19 else 0 for i in range(9))
def slt(n:Nat,g:Nat,a:Nat)->Nat: return sl(nd(n,1)+ou(g,a))
@table(2,2)
def v1(e:Nat,s:Nat)->Real: return (sqrt(0.7) if s==0 else -sqrt(0.3)) if e==0 else sqrt(0.3) if s==0 else sqrt(0.7)
@table(16,512)
def VV(e:Nat,a:Nat)->Real: return bi(a,4)*prod(v1(bi(e,i),bi(a,i)) for i in range(4)) if sum(bi(e,i) for i in range(4))<3 else 0
@table(512,512)
def Hm(a:Nat,b:Nat)->Real: return sum(VV(e,a)*VV(e,b) for e in range(16)) if a//16==b//16 else 0
def ms(n:Nat,a:Nat)->Nat: return sum(0 if ks(n,g,0,0,a)==1 else bi(a,4) for g in range(8))
bd=0.4147350
@table(512,512)
def no(a:Nat,b:Nat)->Nat: return prod(ag(g,a,b) for g in range(4))
def Ma(n:Nat,a:Nat,b:Nat)->Real: return Hm(a,b)-(bd*ms(n,a)/8 if a==b else 0)+sum(sg(slt(n,g,a)%4)*XX(slt(n,g,a)//4,sc(g,slt(n,g,a)%4,a),sc(g,slt(n,g,a)%4,b)) if ag(g,a,b)==0 else 0 for g in range(4))
def Mat(n:Nat,a:Nat,b:Nat)->Real: return Ma(n,a,b) if no(a,b)==0 or a==b else Hm(a,b)
@table(sz(1),64)
def rz(l:Nat,i:Nat)->Nat: return sum(0 if XX(l,i,j)==0 else 1 for j in range(64))
def lw(n:Nat,a:Nat)->Nat: return bi(a,4)+sum(rz(slt(n,g,a)//4,sc(g,slt(n,g,a)%4,a)) for g in range(4))
def okl(n:Nat)->Nat:
 @table(512)
 def lv(a:Nat)->Nat: return lw(n,a)
 return 1 if all(slt(n,g,a)//4<sz(1) and all(kn(slt(n,g,a)//4,f)==2 or kn(slt(n,g,a)//4,f)==ks(n,g,slt(n,g,a)%4,f,a) for f in range(sz(0))) for g in range(4) for a in range(512)) and (all(ms(n,a)==0 and all(xe(slt(n,g,a)//4)==0 for g in range(4)) for a in range(512)) if nd(n,2)==0 else all(lv(a)*lv(b)!=0 or Mat(n,a,b)==0 for a in range(512) for b in range(512))) else 0
assert all(all(oks(n,b,nd(n,2+b))==1 for b in range(2)) if nd(n,0)==0 else (nd(n,1)<8 and nd(n,2)<n and all(kn(nd(n,2),f)==2 or kn(nd(n,2),f)==kv(n,nd(n,1),0,f,0) for f in range(sz(0)))) if nd(n,0)==1 else n<sz(1) or okl(n)==1 for n in range(sz(2)+1))
assert all(1<nd(n,0) or sz(1)<=nd(n,2+b) for n in range(sz(2)+1) for b in range(2))
assert sz(1)<=sz(2) and all(kn(sz(2),f)==2 for f in range(sz(0)))
assert all(n<sz(1) or nd(n,0)<2 or nd(n,2)==0 or psd(512,lambda a,b: 1 if a==b and lw(n,a)==0 else Mat(n,a,b)) for n in range(sz(2)+1))
```

The certificate's arrays, by value or by size: d2: 12065760; xe: 6006; sz = [136, 6005, 23035, 88]; xo: 6006; kn: 23036 × 136; d0: 12065760; bf: 8 × 4 × 136 × 2; sl: 157984; d1: 12065760; fd: 136 × 7; nd: 23036 × 4.

## Proof for the lower bound

Comments that start with `-->` or `/->` are Lean's own output: what is new in the first goal and its hypotheses before the next tactic, apart from very long entries. In them, … is a subterm that hasn't changed since that goal or hypothesis was last shown.

```lean
section -- A.Base

open Finset Problem Polynomial
noncomputable section
abbrev FS := Finset Site
def sh (x : Site) (S : FS) : FS := S.map (Equiv.subRight x).toEmbedding
@[simp] lemma mem_sh {x z : Site} {S : FS} : z ∈ sh x S ↔ z + x ∈ S := by simp [sh]
def bt (S : FS) (z : Site) : ℕ := if z ∈ S then 1 else 0
def nn (s t : ℕ) : ℝ := if s = t then (if s = 0 then 0.3 else 0.7) else √0.21
def np (s t : ℕ) : ℝ[X] := C ((if s = t then 1 else 0) - nn s t) + C (nn s t) * X
def cf (k : ℕ) (p : ℝ[X]) : ℝ := ((1 + X + X ^ 2) * p).coeff k
lemma cf_C (k a p) : cf k (C a * p) = a * cf k p := by rw [cf, mul_left_comm, coeff_C_mul, cf]
def Agr (W S T : FS) : Prop := ∀ z, z ∉ W → (z ∈ S ↔ z ∈ T)
open Classical in
def hh (y : Site) (S T : FS) : ℝ :=
  if y ∈ S ∧ Agr (neighbours y) S T then cf 2 (∏ z ∈ neighbours y, np (bt S z) (bt T z)) else 0
def wp (y z : Site) (s t : ℕ) : ℝ[X] :=
  if z ∈ neighbours y then np s t else if s = t ∧ (z = y → s = 1) then 1 else 0
lemma mem_nb {y z : Site} : z ∈ neighbours y ↔ (z.2 = y.2 ∧ (z.1 = y.1 + 1 ∨ z.1 + 1 = y.1)) ∨ (z.1 = y.1 ∧ (z.2 = y.2 + 1 ∨ z.2 + 1 = y.2)) := by
  simp [neighbours, Prod.ext_iff]; /-> ⊢ z.1 = y.1 + 1 ∧ z.2 = y.2 ∨ z.1 = y.1 - 1 ∧ z.2 = y.2 ∨ z.1 = y.1 ∧ z.2 = y.2 + 1 ∨ z.1 = y.1 ∧ z.2 = y.2 - 1 ↔ … -/ omega
lemma mem_bx {n : ℕ} {z : Site} : z ∈ Problem.box n ↔ (-n ≤ z.1 ∧ z.1 ≤ n) ∧ -n ≤ z.2 ∧ z.2 ≤ n := by
  simp only [Problem.box, mem_product, mem_Icc]
lemma bx_mono {n m} (h : n ≤ m) : Problem.box n ⊆ Problem.box m := fun z => by simp only [mem_bx]; /-> ⊢ (-↑n ≤ z.1 ∧ z.1 ≤ ↑n) ∧ -↑n ≤ z.2 ∧ z.2 ≤ ↑n → (-↑m ≤ z.1 ∧ z.1 ≤ ↑m) ∧ -↑m ≤ z.2 ∧ z.2 ≤ ↑m -/ omega
lemma hh_sh (x y S T) : hh y (sh x S) (sh x T) = hh (y + x) S T := by
  have h (z) : z ∈ neighbours y ↔ z + x ∈ neighbours (y + x) := by simp [mem_nb]; /-> ⊢ z.2 = y.2 ∧ (z.1 = y.1 + 1 ∨ z.1 + 1 = y.1) ∨ z.1 = y.1 ∧ (z.2 = y.2 + 1 ∨ z.2 + 1 = y.2) ↔ z.2 = y.2 ∧ (z.1 + x.1 = y.1 + x.1 + 1 ∨ z.1 + x.1 + 1 = y.1 + x.1) ∨ z.1 = y.1 ∧ (z.2 + x.2 = y.2 + x.2 + 1 ∨ z.2 + x.2 + 1 = y.2 + x.2) -/ omega
  unfold hh; congr 2
  --> ⊢ (y ∈ sh x S) = (y + x ∈ S)
  · simp
  --> ⊢ Agr (neighbours y) (sh x S) (sh x T) = Agr (neighbours (y + x)) S T
  · exact propext ((Equiv.addRight x).forall_congr (by simp [h]))
  --> ⊢ ∏ z ∈ neighbours y, np (bt (sh x S) z) (bt (sh x T) z) = ∏ z ∈ neighbours (y + x), np (bt S z) (bt T z)
  · exact prod_equiv (Equiv.addRight x) h fun z _ => by simp [bt]; /-> z : Site;  x✝ : z ∈ neighbours y  ⊢ np (if z + x ∈ S then 1 else 0) (if z + x ∈ T then 1 else 0) = np (if z + x ∈ S then 1 else 0) (if z + x ∈ T then 1 else 0) -/ rfl
lemma hh_eq {B S T : FS} {y} (hS : S ⊆ B) (hT : T ⊆ B) (hy : y ∈ B) (hN : neighbours y ⊆ B) :
    hh y S T = cf 2 (∏ z ∈ B, wp y z (bt S z) (bt T z)) := by
  unfold hh Agr; split_ifs with h
  --> h : y ∈ S ∧ ∀ z ∉ neighbours y, z ∈ S ↔ z ∈ T
  --> ⊢ cf 2 (∏ z ∈ neighbours y, np (bt S z) (bt T z)) = cf 2 (∏ z ∈ B, wp y z (bt S z) (bt T z))
  · exact congrArg _ (prod_subset_one_on_sdiff hN (by grind [wp, bt]) (by grind [wp]))
  --> h : ¬(y ∈ S ∧ ∀ z ∉ neighbours y, z ∈ S ↔ z ∈ T)  ⊢ 0 = cf 2 (∏ z ∈ B, wp y z (bt S z) (bt T z))
  · have : y ∉ neighbours y := by simp [mem_nb]
    have : ∏ z ∈ B, wp y z (bt S z) (bt T z) = 0 := by
      by_cases k : y ∈ S
      --> k : y ∈ S
      · obtain ⟨z, hz⟩ := not_forall.1 fun a => h ⟨k, a⟩
        --> z : Site;  hz : ¬(z ∉ neighbours y → (z ∈ S ↔ z ∈ T))
        exact prod_eq_zero (i := z) (by grind) (by grind [wp, bt])
      --> k : y ∉ S
      · exact prod_eq_zero hy (by simp [wp, bt, *])
    simp [this, cf]
def ws (s t : ℕ) : ℝ := if s = 0 then 1 else (if t = 0 then 10/3 else -10/7) * √0.21
def wl (B S η : FS) : ℝ := ∏ z ∈ B, ws (bt S z) (bt η z)
def pw (t : ℕ) : ℝ := if t = 0 then 3/10 else 7/10
lemma sq21 : √0.21 ^ 2 = (0.21 : ℝ) := Real.sq_sqrt (by norm_num)
lemma sum_bt {R} [CommRing R] (B : FS) (f : Site → ℕ → R) : ∑ η ∈ B.powerset, ∏ z ∈ B, f z (bt η z) = ∏ z ∈ B, (f z 1 + f z 0) := by
  rw [prod_add]; refine sum_congr rfl fun η h => ?_
  --> η : Finset Site;  h : η ∈ powerset B  ⊢ ∏ z ∈ B, f z (bt η z) = (∏ i ∈ η, f i 1) * ∏ i ∈ B \ η, f i 0
  rw [← prod_sdiff (mem_powerset.1 h), mul_comm]; /-> ⊢ (∏ x ∈ η, f x (bt η x)) * ∏ x ∈ B \ η, f x (bt η x) = (∏ i ∈ η, f i 1) * ∏ i ∈ B \ η, f i 0 -/ congr 1 <;> exact prod_congr rfl (by grind [bt])
lemma mean_eq (n g) : mean n g = ∑ η ∈ (Problem.box n).powerset, (∏ z ∈ Problem.box n, pw (bt η z)) * g η := by
  refine sum_congr rfl fun η h => ?_
  --> η : Finset Site;  h : η ∈ (Problem.box n).powerset
  --> ⊢ (7 / 10) ^ #η * (3 / 10) ^ (#(Problem.box n) - #η) * g η = (∏ z ∈ Problem.box n, pw (bt η z)) * g η
  rw [mem_powerset] at h
  --> h : η ⊆ Problem.box n
  rw [← prod_sdiff h, mul_comm (_ ^ _), ← card_sdiff_of_subset h]; /-> ⊢ (3 / 10) ^ #(Problem.box n \ η) * (7 / 10) ^ #η * g η = ((∏ x ∈ Problem.box n \ η, pw (bt η x)) * ∏ x ∈ η, pw (bt η x)) * g η -/ congr 2 <;> exact (prod_eq_pow_card (by grind [bt, pw])).symm
lemma prod_dl {B S T : FS} : (∏ z ∈ B, if bt S z = bt T z then (1:ℝ) else 0) = if S ∩ B = T ∩ B then 1 else 0 := by
  rw [prod_boole]; congr 1; simp only [Finset.ext_iff]; /-> ⊢ (∀ i ∈ B, bt S i = bt T i) = ∀ (a : Site), a ∈ S ∩ B ↔ a ∈ T ∩ B -/ exact propext (forall_congr' (by grind [bt]))
def ex (n : ℕ) (F : FS → ℝ) (η : FS) : ℝ := ∑ S ∈ (Problem.box n).powerset, F S * wl (Problem.box n) S η
lemma ex_surj (n) (f : FS → ℝ) : ∃ F, ∀ η ⊆ Problem.box n, f η = ex n F η := by
  refine ⟨fun S => mean n fun ξ => f ξ * wl (Problem.box n) S ξ, fun η h => ?_⟩
  --> η : Finset Site;  h : η ⊆ Problem.box n
  --> ⊢ f η = ex n (fun S => mean n fun ξ => f ξ * wl (Problem.box n) S ξ) η
  simp only [ex, mean_eq, sum_mul]; rw [sum_comm, sum_congr rfl (g := fun ξ => f ξ * if ξ = η then 1 else 0)]
  --> ⊢ f η = ∑ ξ ∈ (Problem.box n).powerset, f ξ * if ξ = η then 1 else 0
  · simp [h]
  --> ⊢ ∀ x ∈ (Problem.box n).powerset, ∑ x_1 ∈ (Problem.box n).powerset, (∏ z ∈ Problem.box n, pw (bt x z)) * (f x * wl (Problem.box n) x_1 x) * wl (Problem.box n) x_1 η = f x * if x = η then 1 else 0
  intro ξ k
  --> ξ : FS;  k : ξ ∈ (Problem.box n).powerset
  --> ⊢ ∑ x ∈ (Problem.box n).powerset, (∏ z ∈ Problem.box n, pw (bt ξ z)) * (f ξ * wl (Problem.box n) x ξ) * wl (Problem.box n) x η = f ξ * if ξ = η then 1 else 0
  have := sum_bt (Problem.box n) fun z s => pw (bt ξ z) * ws s (bt ξ z) * ws s (bt η z)
  --> this : ∑ η_1 ∈ (Problem.box n).powerset, ∏ z ∈ Problem.box n, pw (bt ξ z) * ws (bt η_1 z) (bt ξ z) * ws (bt η_1 z) (bt η z) = ∏ z ∈ Problem.box n, (pw (bt ξ z) * ws 1 (bt ξ z) * ws 1 (bt η z) + pw (bt ξ z) * ws 0 (bt ξ z) * ws 0 (bt η z))
  rw [prod_congr rfl (g := fun z => if bt ξ z = bt η z then 1 else 0) (fun z _ => by have := sq21; grind [bt, pw, ws]), prod_dl, inter_eq_left.2 h, inter_eq_left.2 (mem_powerset.1 k)] at this
  --> this : … = if ξ = η then 1 else 0
  rw [← this, mul_sum]; simp only [wl, prod_mul_distrib]; congr! 1; /-> a✝ : x✝ ∈ (Problem.box n).powerset  ⊢ (∏ z ∈ Problem.box n, pw (bt ξ z)) * (f ξ * ∏ z ∈ Problem.box n, ws (bt x✝ z) (bt ξ z)) * ∏ z ∈ Problem.box n, ws (bt x✝ z) (bt η z) = f ξ * (((∏ z ∈ Problem.box n, pw (bt ξ z)) * ∏ x ∈ Problem.box n, ws (bt x✝ x) (bt ξ x)) * ∏ x ∈ Problem.box n, ws (bt x✝ x) (bt η x)) -/ ring
lemma mean_sq (n) (P : Finset FS) (r F : FS → ℝ) (g : FS → FS → ℝ) : mean n (fun η => r η * (∑ S ∈ P, F S * g S η) ^ 2) = ∑ S ∈ P, ∑ T ∈ P, F S * F T * mean n fun η => r η * (g S η * g T η) := by
  simp only [mean, sq, sum_mul, mul_sum]; rw [sum_comm]; congr! 1; rw [sum_comm]; congr! 2; /-> x✝² : FS;  a✝² : x✝² ∈ P;  x✝¹ : FS;  a✝¹ : x✝¹ ∈ P;  x✝ : Finset Site;  a✝ : x✝ ∈ (Problem.box n).powerset  ⊢ (7 / 10) ^ #x✝ * (3 / 10) ^ (#(Problem.box n) - #x✝) * (r x✝ * (F x✝¹ * g x✝¹ x✝ * (F x✝² * g x✝² x✝))) = F x✝² * F x✝¹ * ((7 / 10) ^ #x✝ * (3 / 10) ^ (#(Problem.box n) - #x✝) * (r x✝ * (g x✝² x✝ * g x✝¹ x✝))) -/ ring
lemma orth {n} {S T : FS} (hS : S ⊆ Problem.box n) (hT : T ⊆ Problem.box n) : mean n (fun η => wl (Problem.box n) S η * wl (Problem.box n) T η) = if S = T then 1 else 0 := by
  simp only [mean_eq, wl, ← prod_mul_distrib]
  --> ⊢ ∑ x ∈ (Problem.box n).powerset, ∏ x_1 ∈ Problem.box n, pw (bt x x_1) * (ws (bt S x_1) (bt x x_1) * ws (bt T x_1) (bt x x_1)) = if S = T then 1 else 0
  rw [sum_bt _ fun z t => pw t * (ws (bt S z) t * ws (bt T z) t), prod_congr rfl (g := fun z => if bt S z = bt T z then 1 else 0) (fun z _ => by have := sq21; grind [bt, pw, ws]), prod_dl, inter_eq_left.2 hS, inter_eq_left.2 hT]
def QF (n : ℕ) (F : FS → ℝ) (K : FS → FS → ℝ) : ℝ := ∑ S ∈ (Problem.box n).powerset, ∑ T ∈ (Problem.box n).powerset, F S * F T * K S T
def idk (S T : FS) : ℝ := if S = T then if S = ∅ then 0 else 1 else 0
lemma var_ex {n f F} (h : ∀ η ⊆ Problem.box n, f η = ex n F η) : variance n f = QF n F idk := by
  have c {a b : FS → ℝ} (h : ∀ η ⊆ Problem.box n, a η = b η) : mean n a = mean n b := sum_congr rfl (by grind)
  have e (B η) : wl B ∅ η = 1 := by simp [wl, ws, bt]
  have m : mean n f = F ∅ := by
    trans ∑ S ∈ (Problem.box n).powerset, F S * mean n (fun η => wl (Problem.box n) S η * wl (Problem.box n) ∅ η)
    --> ⊢ mean n f = ∑ S ∈ (Problem.box n).powerset, F S * mean n fun η => wl (Problem.box n) S η * wl (Problem.box n) ∅ η
    · rw [c h]; simp only [mean, ex, mul_sum, e]; rw [sum_comm]; congr! 2; /-> x✝¹ : Finset Site;  a✝¹ : x✝¹ ∈ (Problem.box n).powerset;  x✝ : Finset Site;  a✝ : x✝ ∈ (Problem.box n).powerset  ⊢ (7 / 10) ^ #x✝ * (3 / 10) ^ (#(Problem.box n) - #x✝) * (F x✝¹ * wl (Problem.box n) x✝¹ x✝) = F x✝¹ * ((7 / 10) ^ #x✝ * (3 / 10) ^ (#(Problem.box n) - #x✝) * (wl (Problem.box n) x✝¹ x✝ * 1)) -/ ring
    --> ⊢ (∑ S ∈ (Problem.box n).powerset, F S * mean n fun η => wl (Problem.box n) S η * wl (Problem.box n) ∅ η) = F ∅
    · rw [sum_congr rfl fun S k => by rw [orth (mem_powerset.1 k) (empty_subset _)]]; /-> ⊢ (∑ S ∈ (Problem.box n).powerset, F S * if S = ∅ then 1 else 0) = F ∅ -/ simp
  rw [variance, m, c (b := fun η => 1 * (∑ S ∈ (Problem.box n).powerset, (F S - if S = ∅ then F ∅ else 0) * wl (Problem.box n) S η) ^ 2) (fun η k => by simp [h η k, ex, sub_mul, e]), mean_sq]
  --> ⊢ (∑ S ∈ (Problem.box n).powerset, ∑ T ∈ (Problem.box n).powerset, (F S - if S = ∅ then F ∅ else 0) * (F T - if T = ∅ then F ∅ else 0) * mean n fun η => 1 * (wl (Problem.box n) S η * wl (Problem.box n) T η)) = QF n F idk
  refine sum_congr rfl fun S a => sum_congr rfl fun T b => ?_
  --> S : FS;  a : S ∈ (Problem.box n).powerset;  T : FS;  b : T ∈ (Problem.box n).powerset
  --> ⊢ (… * …) = F S * F T * idk S T
  simp only [one_mul, orth (mem_powerset.1 a) (mem_powerset.1 b)]; /-> ⊢ (… * if S = T then 1 else 0) = F S * F T * idk S T -/ grind [idk]
lemma rate_eq (η y) : rate η y = cf 2 (∏ z ∈ neighbours y, if bt η z = 0 then X else 1) := by
  have a : (neighbours y).card = 4 := by
    rw [neighbours, card_insert_of_notMem, card_insert_of_notMem, card_pair] <;> simp [Prod.ext_iff] <;> omega
  have b := card_sdiff_add_card_inter (neighbours y) η
  --> b : #(neighbours y \ η) + #(neighbours y ∩ η) = #(neighbours y)
  rw [← prod_filter, prod_const, show {z ∈ neighbours y | bt η z = 0} = neighbours y \ η by grind [bt], cf, coeff_mul_X_pow']
  --> ⊢ rate η y = if #(neighbours y \ η) ≤ 2 then (1 + X + X ^ 2).coeff (2 - #(neighbours y \ η)) else 0
  simp only [rate, coeff_add, coeff_one, coeff_X, coeff_X_pow]; /-> ⊢ (if 2 ≤ #(neighbours y ∩ η) then 1 else 0) = if #(neighbours y \ η) ≤ 2 then ((if 2 - #(neighbours y \ η) = 0 then 1 else 0) + if 1 = 2 - #(neighbours y \ η) then 1 else 0) + if 2 - #(neighbours y \ η) = 2 then 1 else 0 else 0 -/ grind
lemma dir_ex {n f F} (h : ∀ η ⊆ Problem.box n, f η = ex n F η) : dirichlet n f = ∑ y ∈ Problem.box n, QF n F (hh y) := by
  refine sum_congr rfl fun y hy => ?_
  --> y : Site;  hy : y ∈ Problem.box n
  --> ⊢ (mean (n + 1) fun S => rate S y * (7 / 10 * (3 / 10)) * (f (insert y (S ∩ Problem.box n)) - f ((S ∩ Problem.box n).erase y)) ^ 2) = QF n F (hh y)
  have B := bx_mono n.le_succ
  --> B : Problem.box n ⊆ Problem.box n.succ
  have N : neighbours y ⊆ Problem.box (n+1) := fun z => by simp only [mem_bx, mem_nb] at *; /-> z : Site;  hy : (-↑n ≤ y.1 ∧ y.1 ≤ ↑n) ∧ -↑n ≤ y.2 ∧ y.2 ≤ ↑n  ⊢ z.2 = y.2 ∧ (z.1 = y.1 + 1 ∨ z.1 + 1 = y.1) ∨ z.1 = y.1 ∧ (z.2 = y.2 + 1 ∨ z.2 + 1 = y.2) → (-↑(n + 1) ≤ z.1 ∧ z.1 ≤ ↑(n + 1)) ∧ -↑(n + 1) ≤ z.2 ∧ z.2 ≤ ↑(n + 1) -/ omega
  let d (S : FS) z t := if z = y then ws (bt S z) 1 - ws (bt S z) 0 else ws (bt S z) t
  have e (η) : f (insert y (η ∩ Problem.box n)) - f ((η ∩ Problem.box n).erase y) = ∑ S ∈ (Problem.box n).powerset, F S * ∏ z ∈ Problem.box (n+1), d S z (bt η z) := by
    rw [h _ (by grind), h _ (by grind), ex, ex, ← sum_sub_distrib]; refine sum_congr rfl fun S k => ?_
    --> S : Finset Site;  k : S ∈ (Problem.box n).powerset
    --> ⊢ F S * wl (Problem.box n) S (insert y (η ∩ Problem.box n)) - F S * wl (Problem.box n) S ((η ∩ Problem.box n).erase y) = …
    rw [← mul_sub, ← prod_subset B (by grind [bt, ws])]; simp only [wl, ← mul_prod_erase _ _ hy, d, if_true, sub_mul]
    congr 3 <;> first | exact prod_congr rfl (by grind [bt]) | simp [bt]
  simp only [e]; rw [mean_sq]
  --> ⊢ (∑ S ∈ (Problem.box n).powerset, ∑ T ∈ (Problem.box n).powerset, F S * F T * mean (n + 1) fun η => rate η y * (7 / 10 * (3 / 10)) * ((∏ z ∈ Problem.box (n + 1), d S z (bt η z)) * ∏ z ∈ Problem.box (n + 1), d T z (bt η z))) = QF n F (hh y)
  refine sum_congr rfl fun S a => sum_congr rfl fun T b => congrArg _ ?_
  --> S : FS;  a : S ∈ (Problem.box n).powerset;  T : FS;  b : T ∈ (Problem.box n).powerset
  --> ⊢ (mean (n + 1) …) = hh y S T
  have := sum_bt (Problem.box (n+1)) fun z t => C (pw t * (if z = y then 7/10*(3/10) else 1) * d S z t * d T z t) * if z ∈ neighbours y then (if t = 0 then X else 1) else 1
  rw [hh_eq ((mem_powerset.1 a).trans B) ((mem_powerset.1 b).trans B) (B hy) N]
  --> ⊢ … = cf 2 (∏ z ∈ Problem.box n.succ, wp y z (bt S z) (bt T z))
  convert congrArg (cf 2) this using 1
  --> ⊢ … = cf 2 (∑ η ∈ (Problem.box (n + 1)).powerset, ∏ z ∈ Problem.box (n + 1), C ((pw (bt η z) * if z = y then 7 / 10 * (3 / 10) else 1) * d S z (bt η z) * d T z (bt η z)) * if z ∈ neighbours y then if bt η z = 0 then X else 1 else 1)
  · rw [mean_eq, cf, mul_sum, finsetSum_coeff]; congr! 1
    --> x✝ : Finset Site;  a✝ : x✝ ∈ (Problem.box (n + 1)).powerset
    --> ⊢ (∏ z ∈ Problem.box (n + 1), pw (bt x✝ z)) * (rate x✝ y * (7 / 10 * (3 / 10)) * ((∏ z ∈ Problem.box (n + 1), d S z (bt x✝ z)) * ∏ z ∈ Problem.box (n + 1), d T z (bt x✝ z))) = ((1 + X + X ^ 2) * ∏ z ∈ Problem.box (n + 1), C ((pw (bt x✝ z) * …) * d S z (bt x✝ z) * d T z (bt x✝ z)) * if z ∈ neighbours y then if bt x✝ z = 0 then X else 1 else 1).coeff 2
    rw [← cf, prod_mul_distrib, ← map_prod, cf_C, prod_ite_mem, inter_eq_right.2 N, ← rate_eq]
    --> ⊢ … = (∏ x ∈ Problem.box (n + 1), (pw (bt x✝ x) * if x = y then 7 / 10 * (3 / 10) else 1) * d S x (bt x✝ x) * d T x (bt x✝ x)) * rate x✝ y
    simp only [prod_mul_distrib, prod_ite_eq', B hy, if_true]; /-> ⊢ … = (((∏ z ∈ Problem.box (n + 1), pw (bt x✝ z)) * (7 / 10 * (3 / 10)) * ∏ z ∈ Problem.box (n + 1), d S z (bt x✝ z)) * ∏ z ∈ Problem.box (n + 1), d T z (bt x✝ z)) * rate x✝ y -/ ring
  --> ⊢ … = cf 2 (∏ z ∈ Problem.box (n + 1), ((C ((pw 1 * if z = y then 7 / 10 * (3 / 10) else 1) * d S z 1 * d T z 1) * if z ∈ neighbours y then if 1 = 0 then X else 1 else 1) + C ((pw 0 * if z = y then 7 / 10 * (3 / 10) else 1) * d S z 0 * d T z 0) * if z ∈ neighbours y then if 0 = 0 then X else 1 else 1))
  · congr! 2 with z; clear this e h
    --> z : Site;  a✝ : z ∈ Problem.box (n + 1)  ⊢ wp y z (bt S z) (bt T z) = … + …
    have := sq21
    --> this : √0.21 ^ 2 = 0.21
    have : y ∉ neighbours y := by simp [mem_nb]
    by_cases k : z ∈ neighbours y <;> simp only [wp, np, k, if_true, if_false, one_ne_zero, mul_one, d]
    --> k : z ∈ neighbours y
    --> ⊢ C ((if bt S z = bt T z then 1 else 0) - nn (bt S z) (bt T z)) + C (nn (bt S z) (bt T z)) * X = C ((… * if z = y then ws (bt S z) 1 - ws (bt S z) 0 else ws (bt S z) 1) * if z = y then ws (bt T z) 1 - ws (bt T z) 0 else ws (bt T z) 1) + C ((… * if z = y then ws (bt S z) 1 - ws (bt S z) 0 else ws (bt S z) 0) * if z = y then ws (bt T z) 1 - ws (bt T z) 0 else ws (bt T z) 0) * X
    · congr 2
      --> ⊢ (if bt S z = bt T z then 1 else 0) - nn (bt S z) (bt T z) = … * …
      · grind [nn, bt, ws, pw]
      --> ⊢ C (nn (bt S z) (bt T z)) = …
      · congr 1; /-> ⊢ nn (bt S z) (bt T z) = … * … -/ grind [nn, bt, ws, pw]
    --> k : z ∉ neighbours y
    --> ⊢ (if bt S z = bt T z ∧ (z = y → bt S z = 1) then 1 else 0) = C ((… * if z = y then ws (bt S z) 1 - ws (bt S z) 0 else ws (bt S z) 1) * if z = y then ws (bt T z) 1 - ws (bt T z) 0 else ws (bt T z) 1) + C ((… * if z = y then ws (bt S z) 1 - ws (bt S z) 0 else ws (bt S z) 0) * if z = y then ws (bt T z) 1 - ws (bt T z) 0 else ws (bt T z) 0)
    · rw [← C_add, ← C_1, ← C_0, ← apply_ite]; congr 1; grind (splits := 30) [bt, ws, pw]
lemma dir_nn (n f) : 0 ≤ dirichlet n f := by unfold dirichlet mean rate; /-> ⊢ 0 ≤ ∑ x ∈ Problem.box n, ∑ S ∈ (Problem.box (n + 1)).powerset, (7 / 10) ^ #S * (3 / 10) ^ (#(Problem.box (n + 1)) - #S) * (fun S => (if 2 ≤ #(neighbours x ∩ S) then 1 else 0) * (7 / 10 * (3 / 10)) * (f (insert x (S ∩ Problem.box n)) - f ((S ∩ Problem.box n).erase x)) ^ 2) S -/ positivity
lemma ray_mem {n F} (h : 0 < QF n F idk) : (∑ y ∈ Problem.box n, QF n F (hh y)) / QF n F idk ∈ {r : ℝ | ∃ n f, variance n f = 1 ∧ r = dirichlet n f} := by
  have this (c K) : QF n (fun S => F S / c) K = QF n F K / c ^ 2 := by simp only [QF, sum_div]; congr! 2; /-> x✝¹ : Finset Site;  a✝¹ : x✝¹ ∈ (Problem.box n).powerset;  x✝ : Finset Site;  a✝ : x✝ ∈ (Problem.box n).powerset  ⊢ F x✝¹ / c * (F x✝ / c) * K x✝¹ x✝ = F x✝¹ * F x✝ * K x✝¹ x✝ / c ^ 2 -/ ring
  refine ⟨n, ex n fun S => F S / √(QF n F idk), ?_⟩
  --> ⊢ variance n (ex n fun S => F S / √(QF n F idk)) = 1 ∧ … = dirichlet n (ex n fun S => F S / √(QF n F idk))
  rw [var_ex fun _ _ => rfl, dir_ex fun _ _ => rfl]; /-> ⊢ QF n (fun S => F S / √(QF n F idk)) idk = 1 ∧ … = ∑ y ∈ Problem.box n, QF n (fun S => F S / √(QF n F idk)) (hh y) -/ simp [this, h.le, h.ne', sum_div]
lemma upper_of {n F b} (hb : 0 < b) (h : ∑ y ∈ Problem.box n, QF n F (hh y) < b * QF n F idk) : Upper b := by
  have := dir_nn n (ex n F); rw [dir_ex fun _ _ => rfl] at this
  --> this : 0 ≤ ∑ y ∈ Problem.box n, QF n F (hh y)
  have p : 0 < QF n F idk := by nlinarith
  exact csInf_le_of_le ⟨0, fun r ⟨n, f, _, e⟩ => e ▸ dir_nn n f⟩ (ray_mem p) ((div_le_iff₀ p).2 h.le)
lemma lower_of {b} (h : ∀ n F, b * QF n F idk ≤ ∑ y ∈ Problem.box n, QF n F (hh y)) : Lower b := by
  refine le_csInf ⟨_, ray_mem (n := 0) (F := 1) ?_⟩ fun r ⟨n, f, v, e⟩ => ?_
  --> ⊢ 0 < QF 0 1 idk
  · simp [QF, idk, show (Problem.box 0).powerset = {∅, {0}} by decide]
  --> r : ℝ;  x✝ : r ∈ {r | ∃ n f, variance n f = 1 ∧ r = dirichlet n f};  n : ℕ;  f : Finset Site → ℝ
  --> v : variance n f = 1;  e : r = dirichlet n f  ⊢ b ≤ r
  obtain ⟨F, k⟩ := ex_surj n f
  --> F : FS → ℝ;  k : ∀ η ⊆ Problem.box n, f η = ex n F η
  simpa [e, dir_ex k, ← var_ex k, v] using h n F

end
end

section -- A.L1


open Finset Problem Numerics
noncomputable section
def tr (g : ℕ) (z : Site) : Site := match g with
  | 0 => z | 1 => (-z.2, z.1) | 2 => (-z.1, -z.2) | 3 => (z.2, -z.1) | 4 => (z.1, -z.2) | 5 => (z.2, z.1) | 6 => (-z.1, z.2) | 7 => (-z.2, -z.1) | 8 => (1-z.1, -z.2) | _ => (1-z.1, z.2)
lemma tr_inj (g) : (tr g).Injective := fun a b => by unfold tr; /-> ⊢ ((match g with | 0 => a | 1 => (-a.2, a.1) | 2 => (-a.1, -a.2) | 3 => (a.2, -a.1) | 4 => (a.1, -a.2) | 5 => (a.2, a.1) | 6 => (-a.1, a.2) | 7 => (-a.2, -a.1) | 8 => (1 - a.1, -a.2) | x => (1 - a.1, a.2)) = match g with | 0 => b | 1 => (-b.2, b.1) | 2 => (-b.1, -b.2) | 3 => (b.2, -b.1) | 4 => (b.1, -b.2) | 5 => (b.2, b.1) | 6 => (-b.1, b.2) | 7 => (-b.2, -b.1) | 8 => (1 - b.1, -b.2) | x => (1 - b.1, b.2)) → a = b -/ split <;> simp +contextual [Prod.ext_iff]
def mq (g : ℕ) (S : FS) : FS := S.image (tr g)
@[simp] lemma mq0 (S) : mq 0 S = S := image_id
@[simp] lemma mem_mq {g z S} : tr g z ∈ mq g S ↔ z ∈ S := (tr_inj g).mem_finset_image
lemma mq_mq {g h k} (e : ∀ z, tr h (tr g z) = tr k z) (S) : mq h (mq g S) = mq k S := by simp [mq, image_image, Function.comp_def, e]
def pt (x y : ℕ) : Site := (x - 20, y - 20)
def Qs (i : ℕ) : Site := pt (qx i) (qy i)
def WW : FS := (range 9).image Qs
lemma mem_WW {z} : z ∈ WW ↔ (-1 ≤ z.1 ∧ z.1 ≤ 1) ∧ -1 ≤ z.2 ∧ z.2 ≤ 1 := by rw [show WW = Problem.box 1 by decide, mem_bx]; /-> ⊢ (-↑1 ≤ z.1 ∧ z.1 ≤ ↑1) ∧ -↑1 ≤ z.2 ∧ z.2 ≤ ↑1 ↔ (-1 ≤ z.1 ∧ z.1 ≤ 1) ∧ -1 ≤ z.2 ∧ z.2 ≤ 1 -/ rfl
lemma q_lt (i) : qx i < 41 ∧ qy i < 41 := by grind [qx, qy]
lemma tr_pt {g h x y} (a : g < 8) (b : h < 4) (c : x < 41 ∧ y < 41) : tr (4*h) (tr g (pt x y)) = pt (ux g h x y) (uy g h x y) ∧ ux g h x y < 50 ∧ uy g h x y < 50 := by
  interval_cases g <;> interval_cases h <;> simp [tr, pt, ux, uy, tx, ty] <;> omega
def E1 (k a b : ℤ) : Prop := a = b ∨ (k ≤ a ∧ k ≤ b) ∨ (a ≤ -k ∧ b ≤ -k)
def EE (k : ℤ) (z w : Site) : Prop := E1 k z.1 w.1 ∧ E1 k z.2 w.2 ∧ E1 k (z.1+z.2) (w.1+w.2) ∧ E1 k (z.1-z.2) (w.1-w.2)
lemma EE_tr {k l g z w} (h : EE k z w) (a : l ≤ k) (b : g < 8 ∨ l < k) : EE l (tr g z) (tr g w) := by
  unfold tr; /-> ⊢ EE l (match g with | 0 => z | 1 => (-z.2, z.1) | 2 => (-z.1, -z.2) | 3 => (z.2, -z.1) | 4 => (z.1, -z.2) | 5 => (z.2, z.1) | 6 => (-z.1, z.2) | 7 => (-z.2, -z.1) | 8 => (1 - z.1, -z.2) | x => (1 - z.1, z.2)) (match g with | 0 => w | 1 => (-w.2, w.1) | 2 => (-w.1, -w.2) | 3 => (w.2, -w.1) | 4 => (w.1, -w.2) | 5 => (w.2, w.1) | 6 => (-w.1, w.2) | 7 => (-w.2, -w.1) | 8 => (1 - w.1, -w.2) | x => (1 - w.1, w.2)) -/ split <;> simp only [EE, E1, imp_false] at * <;> refine ⟨?_, ?_, ?_, ?_⟩ <;> omega
lemma EE_ex (z : Site) : ∃ x < 41, ∃ y < 41, EE 10 z (pt x y) := by
  obtain ⟨g, l, a, b, h, rfl⟩ : ∃ g < 8, ∃ a b, (0 ≤ b ∧ b ≤ a) ∧ tr g (a, b) = z := by
    simp only [Nat.exists_lt_succ_right]; simp [tr, Prod.ext_iff, neg_eq_iff_eq_neg]; /-> ⊢ ((((((0 ≤ z.2 ∧ z.2 ≤ z.1 ∨ z.1 ≤ 0 ∧ -z.1 ≤ z.2) ∨ z.2 ≤ 0 ∧ z.1 ≤ z.2) ∨ 0 ≤ z.1 ∧ z.1 ≤ -z.2) ∨ z.2 ≤ 0 ∧ -z.2 ≤ z.1) ∨ 0 ≤ z.1 ∧ z.1 ≤ z.2) ∨ 0 ≤ z.2 ∧ z.2 ≤ -z.1) ∨ z.1 ≤ 0 ∧ z.2 ≤ z.1 -/ omega
  --> ⊢ ∃ x < 41, ∃ y < 41, EE 10 (tr g (a, b)) (pt x y)
  have e := EE_tr (show EE 10 (a, b) (min b 10 + min (a-b) 10, min b 10) by simp only [EE, E1]; omega) le_rfl (.inl l)
  --> e : EE 10 (tr g (a, b)) (tr g (min b 10 + min (a - b) 10, min b 10))
  have : tr g (min b 10 + min (a-b) 10, min b 10) ∈ Problem.box 20 := by interval_cases g <;> simp only [tr, mem_bx] <;> omega
  generalize tr g (_ + _, _) = w at e this; rw [mem_bx] at this
  --> w : Site;  e : EE 10 (tr g (a, b)) w;  this : (-↑20 ≤ w.1 ∧ w.1 ≤ ↑20) ∧ -↑20 ≤ w.2 ∧ w.2 ≤ ↑20
  refine ⟨(w.1+20).toNat, by omega, (w.2+20).toNat, by omega, ?_⟩; convert e; /-> ⊢ pt (w.1 + 20).toNat (w.2 + 20).toNat = w -/ ext <;> simp only [pt] <;> omega
def fZ (t c d : ℕ) (x y : ℤ) : Prop := (t = 0 ∧ c ≤ x+9) ∨ (t = 1 ∧ c ≤ x+y+9) ∨ (t = 2 ∧ x+4 = c%8 ∧ y+4 = d%8) ∨ (t = 3 ∧ (0 < x+y ∨ (x+y = 0 ∧ 0 < x)))
def rZ (s : ℕ) (x : ℤ) : ℤ := if s = 0 then x else -x
def PF (f : ℕ) (z : Site) : Prop := ¬(fd f 6 % 4 ≤ z.1+1 ∧ z.1 < 2 ∧ -2 < z.2 ∧ z.2 < 2) ∧ fZ (fd f 0) (fd f 1 % 18 + 1) (fd f 2) (rZ (fd f 3) (if fd f 5 = 0 then z.1 else z.2)) (rZ (fd f 4) (if fd f 5 = 0 then z.2 else z.1))
macro "cg" : tactic => `(tactic| (repeat' first | apply and_congr | apply or_congr | with_reducible apply not_congr) <;> (try split_ifs) <;> omega)
lemma PF_pt {f x y} (h : x < 50 ∧ y < 50) : PF f (pt x y) ↔ inn f x y ≠ 0 := by
  simp only [PF, pt, inn, fe, fZ, rZ, rf, ite_ne_left_iff, ne_comm (a := 0), ite_ne_right_iff, and_iff_left Nat.one_ne_zero]; cg
lemma PF_E {f z w} (h : EE 9 z w) : PF f z ↔ PF f w := by simp only [PF, fZ, rZ, EE, E1] at *; /-> h : (z.1 = w.1 ∨ 9 ≤ z.1 ∧ 9 ≤ w.1 ∨ z.1 ≤ -9 ∧ w.1 ≤ -9) ∧ (z.2 = w.2 ∨ 9 ≤ z.2 ∧ 9 ≤ w.2 ∨ z.2 ≤ -9 ∧ w.2 ≤ -9) ∧ (z.1 + z.2 = w.1 + w.2 ∨ 9 ≤ z.1 + z.2 ∧ 9 ≤ w.1 + w.2 ∨ z.1 + z.2 ≤ -9 ∧ w.1 + w.2 ≤ -9) ∧ (z.1 - z.2 = w.1 - w.2 ∨ 9 ≤ z.1 - z.2 ∧ 9 ≤ w.1 - w.2 ∨ z.1 - z.2 ≤ -9 ∧ w.1 - w.2 ≤ -9)  ⊢ (long) -/ cg
lemma rep (z) : ∃ x < 41, ∃ y < 41, (z ∈ WW ↔ 18 < x ∧ x < 22 ∧ 18 < y ∧ y < 22) ∧ (∀ f, PF f z ↔ inn f x y ≠ 0) ∧ ∀ g < 8, ∀ h < 4, ∀ f, PF f (tr (4*h) (tr g z)) ↔ inn f (ux g h x y) (uy g h x y) ≠ 0 := by
  obtain ⟨x, a, y, b, e⟩ := EE_ex z
  --> x : ℕ;  a : x < 41;  y : ℕ;  b : y < 41;  e : EE 10 z (pt x y)
  refine ⟨x, a, y, b, by simp only [mem_WW, EE, E1, pt] at *; omega, fun f => (PF_E (EE_tr (g := 0) e (by simp) (by simp))).trans (PF_pt (x := x) (y := y) (by omega)), fun g c h d f => ?_⟩
  --> g : ℕ;  c : g < 8;  h : ℕ;  d : h < 4;  f : ℕ
  have t := tr_pt c d ⟨a, b⟩
  --> t : tr (4 * h) (tr g (pt x y)) = pt (ux g h x y) (uy g h x y) ∧ ux g h x y < 50 ∧ uy g h x y < 50
  rw [PF_E (EE_tr (EE_tr e le_rfl (.inl c)) (by simp) (by simp)), t.1, PF_pt t.2]
def Hit (f : ℕ) (S : FS) : Prop := ∃ z ∈ S, PF f z
def Tv (k : ℕ) (p : Prop) : Prop := (k = 0 → ¬p) ∧ (k = 1 → p)
def Sat (k : ℕ → ℕ) (S : FS) : Prop := ∀ f < sz 0, Tv (k f) (Hit f S)
lemma hit_mq {f g h S} : Hit f (mq h (mq g S)) ↔ ∃ z ∈ S, PF f (tr h (tr g z)) := by simp only [Hit, mq, exists_mem_image]
lemma kv_ok (F : Facts) {n g h f w S} (s : Sat (kn n) S) (a : g < 8) (b : h < 4) (c : f < sz 0) (d : w < 2) : Tv (kv n g h f w) (∃ z ∈ S, ¬(w = 1 ∧ z ∈ WW) ∧ PF f (tr (4*h) (tr g z))) := by
  unfold kv; split_ifs with k; swap; /-> k : ¬bf g h f w < sz 0  ⊢ Tv 2 (∃ z ∈ S, ¬(w = 1 ∧ z ∈ WW) ∧ PF f (tr (4 * h) (tr g z))) -/ simp [Tv]
  --> k : bf g h f w < sz 0
  --> ⊢ Tv (kn n (bf g h f w)) (∃ z ∈ S, ¬(w = 1 ∧ z ∈ WW) ∧ PF f (tr (4 * h) (tr g z)))
  convert s _ k; unfold Hit; congr! 3 with z
  --> z : Site  ⊢ ¬(w = 1 ∧ z ∈ WW) ∧ PF f (tr (4 * h) (tr g z)) ↔ PF (bf g h f w) z
  obtain ⟨x, u, y, v, p, q, r⟩ := rep z
  --> x : ℕ;  u : x < 41;  y : ℕ;  v : y < 41;  p : z ∈ WW ↔ 18 < x ∧ x < 22 ∧ 18 < y ∧ y < 22
  --> q : ∀ (f : ℕ), PF f z ↔ inn f x y ≠ 0
  --> r : ∀ g < 8, ∀ h < 4, ∀ (f : ℕ), PF f (tr (4 * h) (tr g z)) ↔ inn f (ux g h x y) (uy g h x y) ≠ 0
  rw [p, r g a h b, q, (F.2.1 g a h b f c w d).resolve_left (by omega) x u y v, ite_ne_left_iff, ne_comm]
lemma split_ok {n b c S} (h : oks n b c = 1) (s : Sat (ka n b) S) : c < n ∧ Sat (kn c) S := by
  simp only [oks, one_ne_zero.ite_eq_left_iff] at h
  --> h : c < n ∧ ∀ f < sz 0, kn c f = ka n b f ∨ (kn c f = 0 ∧ ∀ x < 41, ∀ y < 41, (∑ f ∈ range (sz 0), if ka n b f = 0 then it x y f else 0) ≠ 0 ∨ it x y f = 0) ∨ kn c f = 1 ∧ (∑ x ∈ range (sz 0), if ka n b x = 1 ∧ (∑ x_1 ∈ range 41, ∑ x_2 ∈ range 41, if (∑ f ∈ range (sz 0), if ka n b f = 0 then it x_1 x_2 f else 0) = 0 ∧ it x_1 x_2 f = 0 then it x_1 x_2 x else 0) = 0 then 1 else 0) ≠ 0
  have R (z) (m : z ∈ S) : ∃ x < 41, ∃ y < 41, (∀ f, PF f z ↔ inn f x y ≠ 0) ∧ (∑ f ∈ range (sz 0), if ka n b f = 0 then inn f x y else 0) = 0 := by
    obtain ⟨x, u, y, v, -, q, -⟩ := rep z
    --> x : ℕ;  u : x < 41;  y : ℕ;  v : y < 41;  q : ∀ (f : ℕ), PF f z ↔ inn f x y ≠ 0
    exact ⟨x, u, y, v, q, sum_eq_zero fun f k => ite_eq_right_iff.2 fun e => by_contra fun d => (s f (mem_range.1 k)).1 e ⟨z, m, (q f).2 d⟩⟩
  refine ⟨h.1, fun f l => ?_⟩; obtain e | ⟨e, d⟩ | ⟨e, d⟩ := h.2 f l
  --> f : ℕ;  l : f < sz 0;  e : kn c f = ka n b f  ⊢ Tv (kn c f) (Hit f S)
  · exact e ▸ s f l
  --> f : ℕ;  l : f < sz 0;  e : kn c f = 0
  --> d : ∀ x < 41, ∀ y < 41, (∑ f ∈ range (sz 0), if ka n b f = 0 then it x y f else 0) ≠ 0 ∨ it x y f = 0
  --> ⊢ Tv (kn c f) (Hit f S)
  · exact ⟨fun _ ⟨z, m, p⟩ => let ⟨x, u, y, v, q, r⟩ := R z m; (d x u y v).elim (· r) ((q f).1 p), by simp [e]⟩
  --> f : ℕ;  l : f < sz 0;  e : kn c f = 1
  --> d : (∑ x ∈ range (sz 0), if ka n b x = 1 ∧ (∑ x_1 ∈ range 41, ∑ x_2 ∈ range 41, if (∑ f ∈ range (sz 0), if ka n b f = 0 then it x_1 x_2 f else 0) = 0 ∧ it x_1 x_2 f = 0 then it x_1 x_2 x else 0) = 0 then 1 else 0) ≠ 0
  --> ⊢ Tv (kn c f) (Hit f S)
  obtain ⟨k, a, d⟩ := exists_ne_zero_of_sum_ne_zero d
  --> k : ℕ;  a : k ∈ range (sz 0)
  --> d : (if ka n b k = 1 ∧ (∑ x ∈ range 41, ∑ x_1 ∈ range 41, if (∑ f ∈ range (sz 0), if ka n b f = 0 then it x x_1 f else 0) = 0 ∧ it x x_1 f = 0 then it x x_1 k else 0) = 0 then 1 else 0) ≠ 0
  have d := (ite_ne_right_iff.1 d).1
  --> d : ka n b k = 1 ∧ (∑ x ∈ range 41, ∑ x_1 ∈ range 41, if (∑ f ∈ range (sz 0), if ka n b f = 0 then it x x_1 f else 0) = 0 ∧ it x x_1 f = 0 then it x x_1 k else 0) = 0
  obtain ⟨z, m, p⟩ := (s k (mem_range.1 a)).2 d.1
  --> z : Site;  m : z ∈ S;  p : PF k z
  obtain ⟨x, u, y, v, q, r⟩ := R z m
  --> x : ℕ;  u : x < 41;  y : ℕ;  v : y < 41;  q : ∀ (f : ℕ), PF f z ↔ inn f x y ≠ 0
  --> r : (∑ f ∈ range (sz 0), if ka n b f = 0 then inn f x y else 0) = 0
  exact ⟨by simp [e], fun _ => ⟨z, m, (q f).2 fun o => (q k).1 p (ite_eq_right_iff.1 (sum_eq_zero_iff.1 (sum_eq_zero_iff.1 d.2 x (mem_range.2 u)) y (mem_range.2 v)) ⟨r, o⟩)⟩⟩
def co (S : FS) : ℕ := ∑ i ∈ range 9, 2 ^ i * bt S (Qs i)
lemma bt2 (S z) : bt S z < 2 := by grind [bt]
lemma co_ok (S) : co S < 512 ∧ ∀ i < 9, bi (co S) i = bt S (Qs i) := by
  have : ∀ i < 9, bt S (Qs i) < 2 := fun _ _ => bt2 _ _
  simp only [Nat.forall_lt_succ_right, co, sum_range_succ, sum_range_zero, bi, Nat.not_lt_zero, false_imp_iff, implies_true, true_and, Nat.reducePow] at *; /-> this : (((((((bt S (Qs 0) < 2 ∧ bt S (Qs 1) < 2) ∧ bt S (Qs 2) < 2) ∧ bt S (Qs 3) < 2) ∧ bt S (Qs 4) < 2) ∧ bt S (Qs 5) < 2) ∧ bt S (Qs 6) < 2) ∧ bt S (Qs 7) < 2) ∧ bt S (Qs 8) < 2  ⊢ (long) -/ and_intros <;> omega
lemma ks_ok (F : Facts) {n g h f O S} (s : Sat (kn n) O) (e : Agr WW S O) (a : g < 8) (b : h < 4) (c : f < sz 0) : Tv (ks n g h f (co S)) (Hit f (mq (4*h) (mq g S))) := by
  have k := kv_ok F s a b c one_lt_two
  --> k : Tv (kv n g h f 1) (∃ z ∈ O, ¬(1 = 1 ∧ z ∈ WW) ∧ PF f (tr (4 * h) (tr g z)))
  have : wh g h (co S) f = 0 ↔ ∀ z ∈ WW, z ∉ S ∨ ¬PF f (tr (4*h) (tr g z)) := by
    rw [wh, sum_eq_zero_iff, WW, forall_mem_image]; refine forall₂_congr fun i l => ?_
    --> i : ℕ;  l : i ∈ range 9
    --> ⊢ bi (co S) i * inn f (ux g h (qx i) (qy i)) (uy g h (qx i) (qy i)) = 0 ↔ Qs i ∉ S ∨ ¬PF f (tr (4 * h) (tr g (Qs i)))
    have t := tr_pt a b (q_lt i); simp [(co_ok S).2 i (mem_range.1 l), Qs, t.1, PF_pt t.2]; /-> t : tr (4 * h) (tr g (pt (qx i) (qy i))) = pt (ux g h (qx i) (qy i)) (uy g h (qx i) (qy i)) ∧ ux g h (qx i) (qy i) < 50 ∧ uy g h (qx i) (qy i) < 50  ⊢ bt S (pt (qx i) (qy i)) = 0 ∨ … = 0 ↔ pt (qx i) (qy i) ∉ S ∨ inn f (ux g h (qx i) (qy i)) (uy g h (qx i) (qy i)) = 0 -/ simp [bt]
  rw [hit_mq, ks]; clear s; unfold Tv Agr at *; /-> e : ∀ z ∉ WW, z ∈ S ↔ z ∈ O;  k : (kv n g h f 1 = 0 → ¬∃ z ∈ O, …) ∧ (kv n g h f 1 = 1 → ∃ z ∈ O, ¬(1 = 1 ∧ z ∈ WW) ∧ PF f (tr (4 * h) (tr g z)))  ⊢ ((if wh g h (co S) f = 0 then kv n g h f 1 else 1) = 0 → ¬∃ z ∈ S, PF f (tr (4 * h) (tr g z))) ∧ ((if wh g h (co S) f = 0 then kv n g h f 1 else 1) = 1 → ∃ z ∈ S, PF f (tr (4 * h) (tr g z))) -/ split_ifs <;> constructor <;> grind (splits := 40)
def SS : FS := {(0,0), (0,1), (0,-1), (1,0), (1,1), (1,-1)}
lemma mem_SS {z} : z ∈ SS ↔ (0 ≤ z.1 ∧ z.1 ≤ 1) ∧ -1 ≤ z.2 ∧ z.2 ≤ 1 := by simp [SS, Prod.ext_iff]; /-> ⊢ z.1 = 0 ∧ z.2 = 0 ∨ z.1 = 0 ∧ z.2 = 1 ∨ z.1 = 0 ∧ z.2 = -1 ∨ z.1 = 1 ∧ z.2 = 0 ∨ z.1 = 1 ∧ z.2 = 1 ∨ z.1 = 1 ∧ z.2 = -1 ↔ … -/ omega
def wZ (z : Site) : ℕ := wt (z.1+20).toNat (z.2+20).toNat
lemma wZ0 {z} : wZ z = 0 ↔ z ∉ SS := by rw [wZ, wt, mem_SS]; /-> ⊢ (if (z.1 + 20).toNat = 20 then if (z.2 + 20).toNat = 20 then 8 else if (z.2 + 20).toNat = 21 then 2 else if (z.2 + 20).toNat = 19 then 4 else 0 else if (z.1 + 20).toNat = 21 then if (z.2 + 20).toNat = 20 then 1 else if (z.2 + 20).toNat = 21 then 16 else if (z.2 + 20).toNat = 19 then 32 else 0 else 0) = 0 ↔ ¬((0 ≤ z.1 ∧ z.1 ≤ 1) ∧ -1 ≤ z.2 ∧ z.2 ≤ 1) -/ split_ifs <;> simp only [false_iff, true_iff] <;> omega
def so (S : FS) : ℕ := ∑ z ∈ S, wZ z
lemma tr_SS {h} (b : h < 4) (z) : tr (4*h) z ∈ SS ↔ z ∈ SS := by interval_cases h <;> simp only [tr, mem_SS] <;> omega
lemma tr_WW {g} (b : g < 8) (z) : (tr g z ∈ WW ↔ z ∈ WW) ∧ (tr g z ∈ SS → z ∈ WW) ∧ (tr g z ∈ neighbours 0 ↔ z ∈ neighbours 0) := by interval_cases g <;> simp [tr, mem_SS, mem_WW, mem_nb] <;> omega
lemma so_eq {g h} (a : g < 8) (b : h < 4) (S) : sc g h (co S) = so (mq (4*h) (mq g S)) := by
  rw [so, mq, mq, sum_image (tr_inj _).injOn, sum_image (tr_inj _).injOn, ← sum_subset (inter_subset_right (s₁ := WW)) (fun z _ _ => by rw [wZ0, tr_SS b]; have := (tr_WW a z).2.1; grind), ← sum_ite_mem, WW, sum_image (by decide)]
  --> ⊢ sc g h (co S) = ∑ x ∈ range 9, if Qs x ∈ S then wZ (tr (4 * h) (tr g (Qs x))) else 0
  refine sum_congr rfl fun i l => ?_; simp [(co_ok S).2 i (mem_range.1 l), bt, Qs, tr_pt a b (q_lt i)]; /-> i : ℕ;  l : i ∈ range 9  ⊢ (if pt (qx i) (qy i) ∈ S then 1 else 0) * wt (ux g h (qx i) (qy i)) (uy g h (qx i) (qy i)) = if pt (qx i) (qy i) ∈ S then wZ (pt (ux g h (qx i) (qy i)) (uy g h (qx i) (qy i))) else 0 -/ split_ifs with k <;> simp [k] <;> simp [wZ, pt]
def Rl (S T : FS) (x : ℝ) : Prop := Agr SS S T ∧ ∃ l < sz 1, ∃ h < 4, Sat (kn l) (mq (4*h) S) ∧ x = sg h * XX l (so (mq (4*h) S)) (so (mq (4*h) T))
lemma klein {h k} (a : h < 4) (b : k < 4) : h ^^^ k < 4 ∧ sg (h ^^^ k) = sg h * sg k ∧ sg h * sg h = 1 ∧ ∀ S, mq (4*k) (mq (4*h) S) = mq (4*(h ^^^ k)) S := by
  refine ⟨?_, ?_, ?_, mq_mq ?_⟩ <;> interval_cases h <;> interval_cases k <;> simp [sg, tr]
lemma Rl_un (F : Facts) {S T x y} : Rl S T x → Rl S T y → x = y := by
  rintro ⟨-, l, a, h, b, s, rfl⟩ ⟨-, m, c, k, d, t, rfl⟩
  --> l : ℕ;  a : l < sz 1;  h : ℕ;  b : h < 4;  s : Sat (kn l) (mq (4 * h) S);  m : ℕ;  c : m < sz 1
  --> k : ℕ;  d : k < 4;  t : Sat (kn m) (mq (4 * k) S)
  --> ⊢ sg h * XX l (so (mq (4 * h) S)) (so (mq (4 * h) T)) = sg k * XX m (so (mq (4 * k) S)) (so (mq (4 * k) T))
  obtain ⟨p, -⟩ := klein b d
  --> p : h ^^^ k < 4
  obtain ⟨-, q, -, r⟩ := klein b p
  --> q : sg (h ^^^ (h ^^^ k)) = sg h * sg (h ^^^ k)
  --> r : ∀ (S : FS), mq (4 * (h ^^^ k)) (mq (4 * h) S) = mq (4 * (h ^^^ (h ^^^ k))) S
  rw [Nat.xor_xor_cancel_left] at q r
  --> q : sg k = sg h * sg (h ^^^ k);  r : ∀ (S : FS), mq (4 * (h ^^^ k)) (mq (4 * h) S) = mq (4 * k) S
  obtain ⟨u, v⟩ | u := one_ne_zero.ite_eq_left_iff.1 (F.2.2.1 l a m c _ p)
  --> u : cfl l m (h ^^^ k) (sz 3) < sz 0
  --> v : kn m (cfl l m (h ^^^ k) (sz 3)) + kv l 0 (h ^^^ k) (cfl l m (h ^^^ k) (sz 3)) 0 = 1
  · have i := kv_ok F (g := 0) s (by simp) p u two_pos; have j := t _ u
    --> i : Tv (kv l 0 (h ^^^ k) (cfl l m (h ^^^ k) (sz 3)) 0) (∃ z ∈ mq (4 * h) S, ¬(0 = 1 ∧ z ∈ WW) ∧ PF (cfl l m (h ^^^ k) (sz 3)) (tr (4 * (h ^^^ k)) (tr 0 z)))
    --> j : Tv (kn m (cfl l m (h ^^^ k) (sz 3))) (Hit (cfl l m (h ^^^ k) (sz 3)) (mq (4 * k) S))
    simp only [zero_ne_one, false_and, not_false_eq_true, true_and, ← hit_mq, mq0, r] at i
    --> i : Tv (kv l 0 (h ^^^ k) (cfl l m (h ^^^ k) (sz 3)) 0) (Hit (cfl l m (h ^^^ k) (sz 3)) (mq (4 * k) S))
    exfalso; /-> ⊢ False -/ grind only [Tv]
  --> u : ∀ a < 512, ∀ b < 512, XX l (sc 0 0 a) (sc 0 0 b) = sg (h ^^^ k) * XX m (sc 0 (h ^^^ k) a) (sc 0 (h ^^^ k) b)
  · have := u _ (co_ok (mq (4*h) S)).1 _ (co_ok (mq (4*h) T)).1
    --> this : XX l (sc 0 0 (co (mq (4 * h) S))) (sc 0 0 (co (mq (4 * h) T))) = sg (h ^^^ k) * XX m (sc 0 (h ^^^ k) (co (mq (4 * h) S))) (sc 0 (h ^^^ k) (co (mq (4 * h) T)))
    simp [so_eq, p, r] at this; /-> this : XX l (so (mq (4 * h) S)) (so (mq (4 * h) T)) = sg (h ^^^ k) * XX m (so (mq (4 * k) S)) (so (mq (4 * k) T)) -/ rw [this, q, mul_assoc]
open Classical in
def ph (S T : FS) : ℝ := if h : ∃ x, Rl S T x then h.choose else 0
lemma ph_eq (F : Facts) {S T x} (h : Rl S T x) : ph S T = x := by rw [ph, dif_pos ⟨x, h⟩]; /-> ⊢ ⋯.choose = x -/ exact Rl_un F (Exists.choose_spec _) h
lemma ph_ne {S T} (h : ph S T ≠ 0) : Rl S T (ph S T) := by unfold ph at *; split_ifs at * with k; /-> k : ∃ x, Rl S T x;  h : k.choose ≠ 0  ⊢ Rl S T k.choose -/ exacts [k.choose_spec, (h rfl).elim]
lemma agr_mq {W g S T} : Agr W (mq g S) (mq g T) ↔ ∀ z, tr g z ∉ W → (z ∈ S ↔ z ∈ T) :=
  ⟨fun h z k => by simpa using h _ k, fun h z k => by simp only [mq, mem_image]; /-> ⊢ (∃ a ∈ S, tr g a = z) ↔ ∃ a ∈ T, tr g a = z -/ grind⟩
lemma ph_sym (F : Facts) {h} (b : h < 4) (S T) : ph (mq (4*h) S) (mq (4*h) T) = sg h * ph S T := by
  have e (S T) (n : ph (mq (4*h) S) (mq (4*h) T) ≠ 0) : ph S T = sg h * ph (mq (4*h) S) (mq (4*h) T) := by
    obtain ⟨a, l, c, k, d, s, e⟩ := ph_ne n
    --> a : Agr SS (mq (4 * h) S) (mq (4 * h) T);  l : ℕ;  c : l < sz 1;  k : ℕ;  d : k < 4
    --> s : Sat (kn l) (mq (4 * k) (mq (4 * h) S))
    --> e : ph (mq (4 * h) S) (mq (4 * h) T) = sg k * XX l (so (mq (4 * k) (mq (4 * h) S))) (so (mq (4 * k) (mq (4 * h) T)))
    obtain ⟨p, q, -, r⟩ := klein b d
    --> p : h ^^^ k < 4;  q : sg (h ^^^ k) = sg h * sg k
    --> r : ∀ (S : FS), mq (4 * k) (mq (4 * h) S) = mq (4 * (h ^^^ k)) S
    simp only [agr_mq, tr_SS b] at a
    --> a : ∀ z ∉ SS, z ∈ S ↔ z ∈ T
    exact ph_eq F ⟨a, l, c, _, p, r S ▸ s, by rw [e, r, r, q, mul_assoc]⟩
  have u := e S T; have v := e (mq (4*h) S) (mq (4*h) T)
  --> u : ph (mq (4 * h) S) (mq (4 * h) T) ≠ 0 → ph S T = sg h * ph (mq (4 * h) S) (mq (4 * h) T)
  --> v : ph (mq (4 * h) (mq (4 * h) S)) (mq (4 * h) (mq (4 * h) T)) ≠ 0 → ph (mq (4 * h) S) (mq (4 * h) T) = sg h * ph (mq (4 * h) (mq (4 * h) S)) (mq (4 * h) (mq (4 * h) T))
  simp only [(klein b b).2.2.2, Nat.xor_self, mul_zero, mq0] at v
  --> v : ph S T ≠ 0 → ph (mq (4 * h) S) (mq (4 * h) T) = sg h * ph S T
  have := (klein b b).2.2.1; clear e; /-> this : sg h * sg h = 1 -/ grind only

end
end

section -- A.L2

open Finset Problem Numerics
noncomputable section
def PS (s : Finset FS) (K : FS → FS → ℝ) : Prop := ∀ c : FS → ℝ, 0 ≤ ∑ i ∈ s, ∑ j ∈ s, c i * c j * K i j
lemma PS.add {s K L M} (a : PS s K) (b : PS s L) (e : ∀ i ∈ s, ∀ j ∈ s, M i j = K i j + L i j) : PS s M := fun c =>
  (add_nonneg (a c) (b c)).trans_eq (by simp +contextual only [e, mul_add, ← sum_add_distrib])
lemma PS_fib {α : Type} [DecidableEq α] (f : FS → α) {s K} (z : ∀ i j, f i ≠ f j → K i j = 0) (h : ∀ i ∈ s, PS {j ∈ s | f j = f i} K) : PS s K := fun c => by
  --> ⊢ 0 ≤ ∑ i ∈ s, ∑ j ∈ s, c i * c j * K i j
  rw [← sum_fiberwise_of_maps_to (s := s) (t := s.image f) (g := f) fun i h => mem_image.2 ⟨i, h, rfl⟩]
  --> ⊢ 0 ≤ ∑ j ∈ image f s, ∑ i ∈ s with f i = j, ∑ j ∈ s, c i * c j * K i j
  refine sum_nonneg (forall_mem_image.2 fun k m => (h k m c).trans_eq (sum_congr rfl fun i a => sum_filter_of_ne fun j _ => by clear h; /-> k : FS;  m : k ∈ s;  i : FS;  a : i ∈ {i ∈ s | f i = f k};  j : FS;  x✝ : j ∈ s  ⊢ c i * c j * K i j ≠ 0 → f j = f k -/ grind))
lemma PS_gram {s K} (n) (v : ℕ → FS → ℝ) (h : ∀ i ∈ s, ∀ j ∈ s, K i j = ∑ e ∈ range n, v e i * v e j) : PS s K := fun c => by
  --> ⊢ 0 ≤ ∑ i ∈ s, ∑ j ∈ s, c i * c j * K i j
  refine le_of_le_of_eq (b := ∑ e ∈ range n, (∑ i ∈ s, c i * v e i) ^ 2) (by positivity) ?_
  --> ⊢ ∑ e ∈ range n, (∑ i ∈ s, c i * v e i) ^ 2 = ∑ i ∈ s, ∑ j ∈ s, c i * c j * K i j
  simp only [sq, sum_mul_sum]; simp +contextual only [h, mul_sum, sum_comm (s := range n)]; congr! 3; /-> x✝² : FS;  a✝² : x✝² ∈ s;  x✝¹ : FS;  a✝¹ : x✝¹ ∈ s;  a✝ : x✝ ∈ range n  ⊢ c x✝² * v x✝ x✝² * (c x✝¹ * v x✝ x✝¹) = c x✝² * c x✝¹ * (v x✝ x✝² * v x✝ x✝¹) -/ ring
lemma PS_mat {n} (s) (z : ∀ a < 512, ∀ b < 512, lw n a * lw n b ≠ 0 ∨ Mat n a b = 0) (h : psd 512 fun a b => if a = b ∧ lw n a = 0 then 1 else Mat n a b) : PS s fun S T => Mat n (co S) (co T) := fun c => by
  --> ⊢ 0 ≤ ∑ i ∈ s, ∑ j ∈ s, c i * c j * (fun S T => Mat n (co S) (co T)) i j
  have e (f : FS → ℕ → ℝ) : ∑ i ∈ s, f i (co i) = ∑ a ∈ range 512, ∑ i ∈ s with co i = a, f i a := by
    rw [← sum_fiberwise_of_maps_to fun S _ => mem_range.2 (co_ok S).1]; congr! 3; /-> a✝¹ : x✝¹ ∈ range 512;  x✝ : FS;  a✝ : x✝ ∈ {i ∈ s | co i = x✝¹}  ⊢ co x✝ = x✝¹ -/ simp_all
  refine (h fun a => if lw n a = 0 then 0 else ∑ i ∈ s with co i = a, c i).trans_eq ?_
  --> ⊢ (∑ i ∈ range 512, ∑ j ∈ range 512, (if lw n i = 0 then 0 else ∑ i ∈ s with co i = i, c i) * (fun a b => if a = b ∧ lw n a = 0 then 1 else Mat n a b) i j * if lw n j = 0 then 0 else ∑ i ∈ s with co i = j, c i) = …
  rw [e fun i a => ∑ j ∈ s, c i * c j * Mat n a (co j)]; refine sum_congr rfl fun a u => ?_
  --> a : ℕ;  u : a ∈ range 512
  --> ⊢ (∑ j ∈ range 512, (if lw n a = 0 then 0 else ∑ i ∈ s with co i = a, c i) * … a j * …) = ∑ i ∈ s with co i = a, ∑ j ∈ s, c i * c j * Mat n a (co j)
  rw [sum_comm, e fun j b => ∑ i ∈ _, c i * c j * Mat n a b]; refine sum_congr rfl fun b v => ?_
  --> b : ℕ;  v : b ∈ range 512
  --> ⊢ (… * … a b * if lw n b = 0 then 0 else ∑ i ∈ s with co i = b, c i) = ∑ i ∈ s with co i = b, ∑ i_1 ∈ s with co i_1 = a, c i_1 * c i * Mat n a b
  have := z a (mem_range.1 u) b (mem_range.1 v); simp only [← sum_mul, ← mul_sum, mul_ne_zero_iff] at this ⊢; clear z e h; /-> this : lw n a ≠ 0 ∧ lw n b ≠ 0 ∨ Mat n a b = 0  ⊢ ((… * …) * …) = ((∑ i ∈ s with co i = a, c i) * ∑ i ∈ s with co i = b, c i) * Mat n a b -/ grind only
lemma hh_Hm {S T} (e : Agr WW S T) : hh 0 S T = Hm (co S) (co T) := by
  have a : Agr (neighbours 0) S T ↔ co S / 16 = co T / 16 := by
    trans ∀ i < 9, 3 < i → bt S (Qs i) = bt T (Qs i)
    --> ⊢ Agr (neighbours 0) S T ↔ ∀ i < 9, 3 < i → bt S (Qs i) = bt T (Qs i)
    · have : ∀ i < 9, 3 < i ↔ Qs i ∉ neighbours 0 := by decide
      refine ⟨fun h i a b => by simp [bt, h _ ((this i a).1 b)], fun h z n => (em (z ∈ WW)).elim (fun m => ?_) (e z)⟩
      --> h : ∀ i < 9, 3 < i → bt S (Qs i) = bt T (Qs i);  z : Site;  n : z ∉ neighbours 0;  m : z ∈ WW
      --> ⊢ z ∈ S ↔ z ∈ T
      obtain ⟨i, a, rfl⟩ := mem_image.1 m; /-> i : ℕ;  a : i ∈ range 9;  n : Qs i ∉ neighbours 0;  m : Qs i ∈ WW  ⊢ Qs i ∈ S ↔ Qs i ∈ T -/ grind [bt]
    --> ⊢ (∀ i < 9, 3 < i → bt S (Qs i) = bt T (Qs i)) ↔ co S / 16 = co T / 16
    have : ∀ i < 9, bt S (Qs i) < 2 ∧ bt T (Qs i) < 2 := by simp [-Order.lt_two_iff, bt2]
    simp +decide only [Nat.forall_lt_succ_right, co, sum_range_succ, sum_range_zero, Nat.not_lt_zero, false_imp_iff, true_imp_iff, implies_true, true_and, Nat.reducePow] at this ⊢; /-> this : ((((((((bt S (Qs 0) < 2 ∧ bt T (Qs 0) < 2) ∧ bt S (Qs 1) < 2 ∧ bt T (Qs 1) < 2) ∧ bt S (Qs 2) < 2 ∧ bt T (Qs 2) < 2) ∧ bt S (Qs 3) < 2 ∧ bt T (Qs 3) < 2) ∧ bt S (Qs 4) < 2 ∧ bt T (Qs 4) < 2) ∧ bt S (Qs 5) < 2 ∧ bt T (Qs 5) < 2) ∧ bt S (Qs 6) < 2 ∧ bt T (Qs 6) < 2) ∧ bt S (Qs 7) < 2 ∧ bt T (Qs 7) < 2) ∧ bt S (Qs 8) < 2 ∧ bt T (Qs 8) < 2  ⊢ (long) -/ constructor <;> intro <;> and_intros <;> omega
  have b (S T z) : np (bt S z) (bt T z) = .C (v1 0 (bt S z) * v1 0 (bt T z)) + .C (v1 1 (bt S z) * v1 1 (bt T z)) * .X := by
    have : √0.21 = √0.3 * √0.7 ∧ √0.3 ^ 2 = (0.3:ℝ) ∧ √0.7 ^ 2 = (0.7:ℝ) := by rw [← Real.sqrt_mul, Real.sq_sqrt, Real.sq_sqrt] <;> norm_num
    clear a; unfold np; congr 2; grind [nn, v1, bt]; congr 1; /-> ⊢ nn (bt S z) (bt T z) = v1 1 (bt S z) * v1 1 (bt T z) -/ grind [nn, v1, bt]
  have c : (0 : Site) = Qs 4 := rfl
  rw [hh, Hm]; by_cases k : co S / 16 = co T / 16; swap; /-> k : ¬co S / 16 = co T / 16  ⊢ (if 0 ∈ S ∧ Agr (neighbours 0) S T then cf 2 (∏ z ∈ neighbours 0, np (bt S z) (bt T z)) else 0) = if co S / 16 = co T / 16 then ∑ e ∈ range 16, VV e (co S) * VV e (co T) else 0 -/ simp [a, k]
  --> k : co S / 16 = co T / 16
  --> ⊢ (if 0 ∈ S ∧ Agr (neighbours 0) S T then cf 2 (∏ z ∈ neighbours 0, np (bt S z) (bt T z)) else 0) = if co S / 16 = co T / 16 then ∑ e ∈ range 16, VV e (co S) * VV e (co T) else 0
  have d := a.2 k 0 (by decide)
  --> d : 0 ∈ S ↔ 0 ∈ T
  rw [if_pos k, prod_congr (show neighbours 0 = (range 4).image Qs by decide) fun z _ => b S T z, prod_image (by decide)]
  --> ⊢ (if 0 ∈ S ∧ Agr (neighbours 0) S T then cf 2 (∏ x ∈ range 4, (Polynomial.C (v1 0 (bt S (Qs x)) * v1 0 (bt T (Qs x))) + Polynomial.C (v1 1 (bt S (Qs x)) * v1 1 (bt T (Qs x))) * Polynomial.X)) else 0) = …
  simp +decide only [VV, prod_range_succ, prod_range_zero, (co_ok _).2, a, k, ← c]
  by_cases m : 0 ∈ T; swap; /-> m : 0 ∉ T  ⊢ (long) -/ simp [d, m, bt]
  --> m : 0 ∈ T  ⊢ (long)
  simp [d, m, show bt S 0 = 1 ∧ bt T 0 = 1 by simp [bt, d, m], sum_range_succ, bi, cf, Polynomial.coeff_mul, Nat.sum_antidiagonal_eq_sum_range_succ_mk, Polynomial.coeff_one, Polynomial.coeff_X, -map_mul]; ring
open Classical in
def mass (S : FS) : ℕ := ∑ g ∈ range 8, if Hit 0 (mq g S) then 0 else bt S 0
def MM (S T : FS) : ℝ := hh 0 S T - (if S = T then bd * mass S / 8 else 0) + ∑ g ∈ range 4, ph (mq g S) (mq g T)
def gm (g h : ℕ) : ℕ := (g + if g < 4 then h else 3*h) % 4 + (g/4 + h/4) % 2 * 4
lemma mq_gm {g h} (a : g < 8) (b : h < 8) (S) : mq g (mq h S) = mq (gm g h) S := mq_mq (by interval_cases g <;> interval_cases h <;> simp [tr, gm]) S
lemma MM_mq (F : Facts) {h} (b : h < 8) (S T) : MM (mq h S) (mq h T) = MM S T := by
  have z : tr h 0 = 0 := by revert h; /-> ⊢ ∀ {h : ℕ}, h < 8 → tr h 0 = 0 -/ decide
  have B (S z) : bt (mq h S) (tr h z) = bt S z := by simp [bt]
  unfold MM; congr 1; congr 1
  --> ⊢ hh 0 (mq h S) (mq h T) = hh 0 S T
  · unfold hh; congr 2
    --> ⊢ (0 ∈ mq h S) = (0 ∈ S)
    · rw [← z, mem_mq, z]
    --> ⊢ Agr (neighbours 0) (mq h S) (mq h T) = Agr (neighbours 0) S T
    · simp only [agr_mq, tr_WW b]; /-> ⊢ (∀ z ∉ neighbours 0, z ∈ S ↔ z ∈ T) = Agr (neighbours 0) S T -/ rfl
    --> ⊢ ∏ z ∈ neighbours 0, np (bt (mq h S) z) (bt (mq h T) z) = ∏ z ∈ neighbours 0, np (bt S z) (bt T z)
    · rw [prod_congr (show neighbours 0 = (neighbours 0).image (tr h) by interval_cases h <;> decide) fun _ _ => rfl, prod_image (tr_inj _).injOn]; /-> ⊢ ∏ x ∈ neighbours 0, np (bt (mq h S) (tr h x)) (bt (mq h T) (tr h x)) = … -/ simp only [B]
  --> ⊢ (if mq h S = mq h T then bd * ↑(mass (mq h S)) / 8 else 0) = if S = T then bd * ↑(mass S) / 8 else 0
  · refine if_congr (image_inj (tr_inj h)) ?_ rfl; congr 3
    --> ⊢ mass (mq h S) = mass S
    rw [mass, mass, ← B S, z]; /-> ⊢ (∑ g ∈ range 8, if Hit 0 (mq g (mq h S)) then 0 else bt (mq h S) 0) = ∑ g ∈ range 8, if Hit 0 (mq g S) then 0 else bt (mq h S) 0 -/ exact sum_nbij (gm · h) (by interval_cases h <;> decide) (by interval_cases h <;> decide) (by interval_cases h <;> decide) fun g m => by rw [mq_gm (mem_range.1 m) b]
  --> ⊢ ∑ g ∈ range 4, ph (mq g (mq h S)) (mq g (mq h T)) = ∑ g ∈ range 4, ph (mq g S) (mq g T)
  · have e (g) (a : 3 < g ∧ g < 8) : ph (mq g S) (mq g T) = ph (mq (gm 4 g) S) (mq (gm 4 g) T) := by simpa [mq_gm, a, sg] using (ph_sym F (h := 1) (by simp) (mq g S) (mq g T)).symm
    simp +decide only [sum_range_succ, sum_range_zero, mq_gm _ b]; /-> ⊢ 0 + ph (mq (gm 0 h) S) (mq (gm 0 h) T) + ph (mq (gm 1 h) S) (mq (gm 1 h) T) + ph (mq (gm 2 h) S) (mq (gm 2 h) T) + ph (mq (gm 3 h) S) (mq (gm 3 h) T) = 0 + ph (mq 0 S) (mq 0 T) + ph (mq 1 S) (mq 1 T) + ph (mq 2 S) (mq 2 T) + ph (mq 3 S) (mq 3 T) -/ interval_cases h <;> simp [gm, e 4, e 5, e 6, e 7] <;> ring
lemma leaf_ok (F : Facts) {n O s} (t : Sat (kn n) O) (e : ∀ S ∈ s, Agr WW S O) (o : okl n = 1) (p : nd n 2 = 0 ∨ psd 512 fun a b => if a = b ∧ lw n a = 0 then 1 else Mat n a b) : PS s MM := by
  simp only [okl, one_ne_zero.ite_eq_left_iff] at o; obtain ⟨o, q⟩ := o
  --> o : ∀ g < 4, ∀ a < 512, slt n g a / 4 < sz 1 ∧ ∀ f < sz 0, kn (slt n g a / 4) f = 2 ∨ kn (slt n g a / 4) f = ks n g (slt n g a % 4) f a
  --> q : if nd n 2 = 0 then ∀ a < 512, ms n a = 0 ∧ ∀ g < 4, xe (slt n g a / 4) = 0 else ∀ a < 512, ∀ b < 512, lw n a * lw n b ≠ 0 ∨ Mat n a b = 0
  have M (a b) : Mat n a b = Ma n a b := ite_eq_left_iff.2 fun h => by simp [no, prod_eq_zero_iff] at h; rw [Ma, if_neg h.2, sum_eq_zero fun g m => if_neg (h.1 g (mem_range.1 m))]; /-> a b : ℕ;  h : (∀ x < 4, ¬ag x a b = 0) ∧ ¬a = b  ⊢ Hm a b = Hm a b - 0 + 0 -/ simp
  refine PS.add (K := fun S T => Mat n (co S) (co T)) (L := fun S T => if S = T then bd / 8 * (ms n (co S) - mass S : ℕ) else 0) ?_ ?_ fun S a T b => ?_
  --> ⊢ PS s fun S T => Mat n (co S) (co T)
  · split_ifs at q with k; swap; /-> k : ¬nd n 2 = 0;  q : ∀ a < 512, ∀ b < 512, lw n a * lw n b ≠ 0 ∨ Mat n a b = 0 -/ exact PS_mat s q (p.resolve_left k)
    --> k : nd n 2 = 0;  q : ∀ a < 512, ms n a = 0 ∧ ∀ g < 4, xe (slt n g a / 4) = 0
    have (S : FS) (b) : Ma n (co S) b = Hm (co S) b := by have := q _ (co_ok S).1; rw [Ma, this.1, sum_eq_zero fun g m => by simp [XX, this.2 g (mem_range.1 m)]]; /-> this : ms n (co S) = 0 ∧ ∀ g < 4, xe (slt n g (co S) / 4) = 0  ⊢ (Hm (co S) b - if co S = b then bd * ↑0 / 8 else 0) + 0 = Hm (co S) b -/ simp
    simp only [M, this, Hm]; /-> ⊢ PS s fun S T => if co S / 16 = co T / 16 then ∑ e ∈ range 16, VV e (co S) * VV e (co T) else 0 -/ exact PS_fib (co · / 16) (fun _ _ h => if_neg h) fun _ _ => PS_gram 16 (fun e S => VV e (co S)) (by simp +contextual)
  --> ⊢ PS s fun S T => if S = T then bd / 8 * ↑(ms n (co S) - mass S) else 0
  · refine PS_fib id (fun _ _ h => if_neg h) fun i m c => ?_
    --> i : FS;  m : i ∈ s;  c : FS → ℝ
    --> ⊢ 0 ≤ ∑ i_1 ∈ s with id i_1 = id i, ∑ j ∈ s with id j = id i, c i_1 * c j * if i_1 = j then bd / 8 * ↑(ms n (co i_1) - mass i_1) else 0
    simp only [id, filter_eq', m, if_true, sum_singleton, bd, ← sq]; /-> ⊢ 0 ≤ c i ^ 2 * (0.4147350 / 8 * ↑(ms n (co i) - mass i)) -/ positivity
  --> S : FS;  a : S ∈ s;  T : FS;  b : T ∈ s
  --> ⊢ MM S T = Mat n (co S) (co T) + if S = T then bd / 8 * ↑(ms n (co S) - mass S) else 0
  have w : Agr WW S T := fun z h => (e S a z h).trans (e T b z h).symm
  have l : mass S ≤ ms n (co S) := sum_le_sum fun g m => by
    --> g : ℕ;  m : g ∈ range 8
    --> ⊢ (if Hit 0 (mq g S) then 0 else bt S 0) ≤ if ks n g 0 0 (co S) = 1 then 0 else bi (co S) 4
    have := (ks_ok F t (e S a) (mem_range.1 m) four_pos F.1.1).2
    --> this : ks n g 0 0 (co S) = 1 → Hit 0 (mq (4 * 0) (mq g S))
    rw [mul_zero, mq0] at this; rw [(co_ok S).2 4 (by simp)]; clear p q o; /-> this : ks n g 0 0 (co S) = 1 → Hit 0 (mq g S)  ⊢ (if Hit 0 (mq g S) then 0 else bt S 0) ≤ if ks n g 0 0 (co S) = 1 then 0 else bt S (Qs 4) -/ split_ifs <;> first | rfl | tauto | simp
  rw [M, Ma, MM, hh_Hm w, Nat.cast_sub l, add_right_comm]; clear p q; congr 1
  --> ⊢ (Hm (co S) (co T) - if S = T then bd * ↑(mass S) / 8 else 0) = (Hm (co S) (co T) - if co S = co T then bd * ↑(ms n (co S)) / 8 else 0) + if S = T then bd / 8 * (↑(ms n (co S)) - ↑(mass S)) else 0
  · have : co S = co T ↔ S = T := ⟨fun h => ext fun z => (em (z ∈ WW)).elim (fun m => by
      --> h : co S = co T;  z : Site;  m : z ∈ WW  ⊢ z ∈ S ↔ z ∈ T
      obtain ⟨i, a, rfl⟩ := mem_image.1 m; have := (co_ok S).2 i; have := (co_ok T).2 i; clear o; grind [bt]) (w z), congrArg _⟩
    simp only [this]; /-> ⊢ … = (Hm (co S) (co T) - if S = T then bd * ↑(ms n (co S)) / 8 else 0) + … -/ split_ifs <;> ring
  --> ⊢ ∑ g ∈ range 4, ph (mq g S) (mq g T) = ∑ g ∈ range 4, if ag g (co S) (co T) = 0 then sg (slt n g (co S) % 4) * XX (slt n g (co S) / 4) (sc g (slt n g (co S) % 4) (co S)) (sc g (slt n g (co S) % 4) (co T)) else 0
  refine sum_congr rfl fun g m => ?_; rw [mem_range] at m; have g8 : g < 8 := by omega
  --> g : ℕ;  m : g < 4  ⊢ ph (mq g S) (mq g T) = …
  have A : ag g (co S) (co T) = 0 ↔ Agr SS (mq g S) (mq g T) := by
    trans ∀ z ∈ WW, wZ (tr g z) = 0 → bt S z = bt T z
    --> ⊢ ag g (co S) (co T) = 0 ↔ ∀ z ∈ WW, wZ (tr g z) = 0 → bt S z = bt T z
    · rw [ag, sum_eq_zero_iff, WW, forall_mem_image]; refine forall₂_congr fun i l => ?_
      --> i : ℕ;  l : i ∈ range 9
      --> ⊢ (if wt (ux g 0 (qx i) (qy i)) (uy g 0 (qx i) (qy i)) = 0 ∧ bi (co S) i ≠ bi (co T) i then 1 else 0) = 0 ↔ wZ (tr g (Qs i)) = 0 → bt S (Qs i) = bt T (Qs i)
      simp [(co_ok _).2 i (mem_range.1 l), show tr g (Qs i) = _ from (tr_pt g8 four_pos (q_lt i)).1]; /-> ⊢ … → bt S (Qs i) = bt T (Qs i) ↔ wZ (pt (ux g 0 (qx i) (qy i)) (uy g 0 (qx i) (qy i))) = 0 → bt S (Qs i) = bt T (Qs i) -/ simp [wZ, pt]
    --> ⊢ (∀ z ∈ WW, wZ (tr g z) = 0 → bt S z = bt T z) ↔ Agr SS (mq g S) (mq g T)
    rw [agr_mq]; /-> ⊢ (∀ z ∈ WW, wZ (tr g z) = 0 → bt S z = bt T z) ↔ ∀ (z : Site), tr g z ∉ SS → (z ∈ S ↔ z ∈ T) -/ exact forall_congr' fun z => by have := w z; clear o; /-> z : Site;  this : z ∉ WW → (z ∈ S ↔ z ∈ T)  ⊢ z ∈ WW → wZ (tr g z) = 0 → bt S z = bt T z ↔ tr g z ∉ SS → (z ∈ S ↔ z ∈ T) -/ grind [bt, wZ0]
  split_ifs with k; swap; /-> k : ¬ag g (co S) (co T) = 0  ⊢ ph (mq g S) (mq g T) = 0 -/ exact by_contra fun h => k (A.2 (ph_ne h).1)
  --> k : ag g (co S) (co T) = 0  ⊢ ph (mq g S) (mq g T) = …
  obtain ⟨u, v⟩ := o g m _ (co_ok S).1; have h := Nat.mod_lt (slt n g (co S)) four_pos
  --> u : slt n g (co S) / 4 < sz 1
  --> v : ∀ f < sz 0, kn (slt n g (co S) / 4) f = 2 ∨ kn (slt n g (co S) / 4) f = ks n g (slt n g (co S) % 4) f (co S)
  --> h : slt n g (co S) % 4 < 4
  refine ph_eq F ⟨A.1 k, _, u, _, h, fun f c => ?_, by rw [so_eq g8 h, so_eq g8 h]⟩
  --> f : ℕ;  c : f < sz 0
  --> ⊢ Tv (kn (slt n g (co S) / 4) f) (Hit f (mq (4 * (slt n g (co S) % 4)) (mq g S)))
  obtain v | v := v f c <;> rw [v]; simp [Tv]; /-> v : kn (slt n g (co S) / 4) f = ks n g (slt n g (co S) % 4) f (co S)  ⊢ Tv (ks n g (slt n g (co S) % 4) f (co S)) (Hit f (mq (4 * (slt n g (co S) % 4)) (mq g S))) -/ exact ks_ok F t (e S a) g8 h c
lemma tree_ok (F : Facts) (n O s) (a : sz 1 ≤ n) (b : n < sz 2 + 1) (t : Sat (kn n) O) (e : ∀ S ∈ s, Agr WW S O) : PS s MM := by
  induction n using Nat.strong_induction_on generalizing O s with | _ n ih => ?_
  --> ih : ∀ m < n, ∀ (O : FS) (s : Finset FS), sz 1 ≤ m → m < sz 2 + 1 → Sat (kn m) O → (∀ S ∈ s, Agr WW S O) → PS s MM
  obtain ⟨p, q, -, r, -⟩ := F.2.2.2; specialize p n b; specialize q n b; split_ifs at p with k l
  --> q : ∀ b < 2, 1 < nd n 0 ∨ sz 1 ≤ nd n (2 + b)
  --> r : ∀ n < sz 2 + 1, n < sz 1 ∨ nd n 0 < 2 ∨ nd n 2 = 0 ∨ psd 512 fun a b => if a = b ∧ lw n a = 0 then 1 else Mat n a b
  --> k : nd n 0 = 0;  p : ∀ b < 2, oks n b (nd n (2 + b)) = 1
  · obtain ⟨v, c, d⟩ : ∃ v < 2, Tv v (Hit (nd n 1) O) := by by_cases h : Hit (nd n 1) O; /-> h : Hit (nd n 1) O -/ exacts [⟨1, by simp [Tv, h]⟩, ⟨0, by simp [Tv, h]⟩]
    have h := split_ok (S := O) (p v c) fun f l => by unfold ka; split_ifs with h; /-> f : ℕ;  l : f < sz 0;  h : f = nd n 1  ⊢ Tv v (Hit f O) -/ exacts [h ▸ d, t f l]
    --> h : nd n (2 + v) < n ∧ Sat (kn (nd n (2 + v))) O
    exact ih _ h.1 O s (by have := q v c; omega) (by omega) h.2 e
  --> q : ∀ b < 2, 1 < nd n 0 ∨ sz 1 ≤ nd n (2 + b)
  --> r : ∀ n < sz 2 + 1, n < sz 1 ∨ nd n 0 < 2 ∨ nd n 2 = 0 ∨ psd 512 fun a b => if a = b ∧ lw n a = 0 then 1 else Mat n a b
  --> k : ¬nd n 0 = 0;  l : nd n 0 = 1
  --> p : nd n 1 < 8 ∧ nd n 2 < n ∧ ∀ f < sz 0, kn (nd n 2) f = 2 ∨ kn (nd n 2) f = kv n (nd n 1) 0 f 0
  · intro c; have := ih _ p.2.1 (mq (nd n 1) O) (s.image (mq (nd n 1))) ((q 0 two_pos).resolve_left (by omega)) (by omega) (fun f d => by
      --> c : FS → ℝ;  f : ℕ;  d : f < sz 0  ⊢ Tv (kn (nd n 2) f) (Hit f (mq (nd n 1) O))
      obtain v | v := p.2.2 f d <;> rw [v]; /-> v : kn (nd n 2) f = 2  ⊢ Tv 2 (Hit f (mq (nd n 1) O)) -/ simp [Tv]
      --> v : kn (nd n 2) f = kv n (nd n 1) 0 f 0  ⊢ Tv (kv n (nd n 1) 0 f 0) (Hit f (mq (nd n 1) O))
      simpa only [zero_ne_one, false_and, not_false_eq_true, true_and, ← hit_mq, mul_zero, mq0] using kv_ok F t p.1 four_pos d two_pos)
      (forall_mem_image.2 (by simp only [agr_mq, tr_WW p.1]; exact e)) (Function.extend (mq (nd n 1)) c 0)
    --> c : FS → ℝ
    --> this : 0 ≤ ∑ i ∈ image (mq (nd n 1)) s, ∑ j ∈ image (mq (nd n 1)) s, Function.extend (mq (nd n 1)) c 0 i * Function.extend (mq (nd n 1)) c 0 j * MM i j
    --> ⊢ 0 ≤ ∑ i ∈ s, ∑ j ∈ s, c i * c j * MM i j
    have i : (mq (nd n 1)).Injective := image_injective (tr_inj _)
    simpa only [sum_image i.injOn, i.extend_apply, MM_mq F p.1] using this
  --> q : ∀ b < 2, 1 < nd n 0 ∨ sz 1 ≤ nd n (2 + b)
  --> r : ∀ n < sz 2 + 1, n < sz 1 ∨ nd n 0 < 2 ∨ nd n 2 = 0 ∨ psd 512 fun a b => if a = b ∧ lw n a = 0 then 1 else Mat n a b
  --> k : ¬nd n 0 = 0;  l : ¬nd n 0 = 1;  p : n < sz 1 ∨ okl n = 1
  exact leaf_ok F t e (by omega) (((r n b).resolve_left (by omega)).resolve_left (by omega))
lemma flux (F : Facts) {n S} (T) (h : S ⊆ Problem.box n) (g) (a : g < 2) : ∑ x ∈ Problem.box (n+1), ph (mq (g+2) (sh x S)) (mq (g+2) (sh x T)) = -∑ x ∈ Problem.box (n+1), ph (mq g (sh x S)) (mq g (sh x T)) := by
  have e (g) (a : g < 8) := finsum_eq_sum_of_support_subset (s := Problem.box (n+1)) (fun x => ph (mq g (sh x S)) (mq g (sh x T))) fun x m => by
    --> a✝ : g✝ < 2;  a : g < 8;  x : Site
    --> m : x ∈ Function.support fun x => ph (mq g (sh x S)) (mq g (sh x T))  ⊢ x ∈ ↑(Problem.box (n + 1))
    obtain ⟨-, l, -, k, d, -, e⟩ := ph_ne m
    --> l k : ℕ;  d : k < 4
    --> e : ph (mq g (sh x S)) (mq g (sh x T)) = sg k * XX l (so (mq (4 * k) (mq g (sh x S)))) (so (mq (4 * k) (mq g (sh x T))))
    have := exists_ne_zero_of_sum_ne_zero (show so (mq (4*k) (mq g (sh x S))) ≠ 0 from fun h => m (by simp [e, h, XX]))
    --> this : ∃ a ∈ mq (4 * k) (mq g (sh x S)), wZ a ≠ 0
    simp only [mq, exists_mem_image, Ne, wZ0, tr_SS d, not_not, mem_sh] at this
    --> this : ∃ x_1, x_1 + x ∈ S ∧ tr g x_1 ∈ SS
    obtain ⟨z, u, v⟩ := this; have u := h u; have v := (tr_WW a z).2.1 v; simp only [mem_coe, mem_bx, mem_WW, Prod.fst_add, Prod.snd_add] at u v ⊢; /-> z : Site;  u✝ : z + x ∈ S;  v✝ : tr g z ∈ SS;  u : (-↑n ≤ z.1 + x.1 ∧ z.1 + x.1 ≤ ↑n) ∧ -↑n ≤ z.2 + x.2 ∧ z.2 + x.2 ≤ ↑n;  v : (-1 ≤ z.1 ∧ z.1 ≤ 1) ∧ -1 ≤ z.2 ∧ z.2 ≤ 1  ⊢ (-↑(n + 1) ≤ x.1 ∧ x.1 ≤ ↑(n + 1)) ∧ -↑(n + 1) ≤ x.2 ∧ x.2 ≤ ↑(n + 1) -/ omega
  --> e : ∀ g < 8, ∑ᶠ (i : Site), ph (mq g (sh i S)) (mq g (sh i T)) = ∑ i ∈ Problem.box (n + 1), ph (mq g (sh i S)) (mq g (sh i T))
  rw [← e g (by omega), ← e _ (by omega), ← finsum_neg_distrib, ← finsum_comp_equiv (.addRight (tr (3*g) (1,0)))]; congr! 2 with x
  --> x : Site
  --> ⊢ ph (mq (g + 2) (sh ((Equiv.addRight (tr (3 * g) (1, 0))) x) S)) (mq (g + 2) (sh ((Equiv.addRight (tr (3 * g) (1, 0))) x) T)) = -ph (mq g (sh x S)) (mq g (sh x T))
  have u (S) : mq (g+2) (sh (x + tr (3*g) (1,0)) S) = mq 8 (mq g (sh x S)) := by
    simp only [mq, sh, map_eq_image, image_image]; congr 1; /-> ⊢ tr (g + 2) ∘ ⇑(Equiv.subRight (x + tr (3 * g) (1, 0))).toEmbedding = tr 8 ∘ tr g ∘ ⇑(Equiv.subRight x).toEmbedding -/ interval_cases g <;> ext <;> simp [tr] <;> omega
  simpa [u, sg] using ph_sym F (h := 2) (by simp) (mq g (sh x S)) (mq g (sh x T))
lemma mass_sum (F : Facts) {S B : FS} (h : S ⊆ B) : ∑ x ∈ B, mass (sh x S) = if S = ∅ then 0 else 8 := by
  split_ifs with k; /-> k : S = ∅  ⊢ ∑ x ∈ B, mass (sh x S) = 0 -/ simp [k, mass, bt]
  --> k : ¬S = ∅  ⊢ ∑ x ∈ B, mass (sh x S) = 8
  unfold mass; rw [sum_comm, sum_const_nat (m := 1)]; /-> ⊢ #(range 8) * 1 = 8 -/ rfl
  --> ⊢ ∀ x ∈ range 8, (∑ x_1 ∈ B, if Hit 0 (mq x (sh x_1 S)) then 0 else bt (sh x_1 S) 0) = 1
  intro g a; rw [mem_range] at a
  --> g : ℕ;  a : g < 8  ⊢ (∑ x ∈ B, if Hit 0 (mq g (sh x S)) then 0 else bt (sh x S) 0) = 1
  let f (z) := toLex ((tr g z).1 + (tr g z).2, (tr g z).1)
  have e (x) : Hit 0 (mq g (sh x S)) ↔ ∃ z ∈ S, f x < f z := by
    simp only [Hit, mq, sh, map_eq_image, exists_mem_image]; refine exists_congr fun z => and_congr_right' ?_
    --> z : Site  ⊢ PF 0 (tr g ((Equiv.subRight x).toEmbedding z)) ↔ f x < f z
    simp only [f]; clear f; /-> ⊢ … ↔ toLex ((tr g x).1 + (tr g x).2, (tr g x).1) < toLex ((tr g z).1 + (tr g z).2, (tr g z).1) -/ interval_cases g <;> simp [PF, F.1, fZ, rZ, tr, Prod.Lex.lt_iff] <;> omega
  obtain ⟨x, m, l⟩ := S.exists_max_image f (nonempty_iff_ne_empty.2 k)
  --> x : Site;  m : x ∈ S;  l : ∀ x' ∈ S, f x' ≤ f x
  rw [sum_eq_single_of_mem x (h m), if_neg (by rw [e]; push Not; exact l)]; /-> ⊢ bt (sh x S) 0 = 1 -/ simp [bt, m]
  --> ⊢ ∀ b ∈ B, b ≠ x → (if Hit 0 (mq g (sh b S)) then 0 else bt (sh b S) 0) = 0
  intro y _ d; by_cases w : y ∈ S; swap; /-> y : Site;  a✝ : y ∈ B;  d : y ≠ x;  w : y ∉ S  ⊢ (if Hit 0 (mq g (sh y S)) then 0 else bt (sh y S) 0) = 0 -/ simp [bt, w]
  --> y : Site;  a✝ : y ∈ B;  d : y ≠ x;  w : y ∈ S
  --> ⊢ (if Hit 0 (mq g (sh y S)) then 0 else bt (sh y S) 0) = 0
  exact if_pos ((e y).2 ⟨x, m, (l y w).lt_of_ne fun h => d (tr_inj g (by simp [f] at h; /-> h : (tr g y).1 + (tr g y).2 = (tr g x).1 + (tr g x).2 ∧ (tr g y).1 = (tr g x).1  ⊢ tr g y = tr g x -/ ext <;> omega))⟩)
lemma lower_bd (F : Facts) : Lower bd := lower_of fun n c => by
  --> ⊢ bd * QF n c idk ≤ ∑ y ∈ Problem.box n, QF n c (hh y)
  have P (s) : PS s MM := by
    have A (S T) : S \ WW = T \ WW ↔ Agr WW S T := Finset.ext_iff.trans (forall_congr' (by grind))
    refine PS_fib (· \ WW) (fun S T h => ?_) fun O _ => tree_ok F _ O _ F.2.2.2.2.2.1.1 (by simp) (fun f h => by simp [Tv, F.2.2.2.2.2.1.2 f h]) (by simp [← A])
    --> S T : FS;  h : S \ WW ≠ T \ WW  ⊢ MM S T = 0
    rw [MM, if_neg (ne_of_apply_ne (· \ WW) h)]; rw [Ne, A] at h
    --> h : ¬Agr WW S T  ⊢ hh 0 S T - 0 + ∑ g ∈ range 4, ph (mq g S) (mq g T) = 0
    rw [hh, if_neg fun a => h fun z m => a.2 z (notMem_mono (by decide) m), sum_eq_zero]; /-> ⊢ 0 - 0 + 0 = 0 -/ simp
    --> ⊢ ∀ x ∈ range 4, ph (mq x S) (mq x T) = 0
    exact fun g a => by_contra fun k => h fun z m => agr_mq.1 (ph_ne k).1 z (mt (tr_WW (by simp at a; omega) z).2.1 m)
  rw [← sub_nonneg]; refine le_of_le_of_eq (b := ∑ x ∈ Problem.box (n+1), QF n c fun S T => MM (sh x S) (sh x T)) (sum_nonneg fun x _ => ?_) ?_
  --> x : Site;  x✝ : x ∈ Problem.box (n + 1)  ⊢ 0 ≤ QF n c fun S T => MM (sh x S) (sh x T)
  · have i : (sh x).Injective := map_injective _
    simpa only [QF, sum_image i.injOn, i.extend_apply] using P ((Problem.box n).powerset.image (sh x)) (Function.extend (sh x) c 0)
  --> ⊢ (∑ x ∈ Problem.box (n + 1), QF n c fun S T => MM (sh x S) (sh x T)) = ∑ y ∈ Problem.box n, QF n c (hh y) - bd * QF n c idk
  simp only [QF, sum_comm (s := Problem.box _), mul_sum _ _ bd, ← sum_sub_distrib, ← mul_sum _ _ (c _ * c _), mul_left_comm bd, ← mul_sub]
  --> ⊢ ∑ x ∈ (Problem.box n).powerset, ∑ x_1 ∈ (Problem.box n).powerset, c x * c x_1 * ∑ i ∈ Problem.box (n + 1), MM (sh i x) (sh i x_1) = ∑ x ∈ (Problem.box n).powerset, ∑ x_1 ∈ (Problem.box n).powerset, c x * c x_1 * (∑ i ∈ Problem.box n, hh i x x_1 - bd * idk x x_1)
  refine sum_congr rfl fun S h => sum_congr rfl fun T _ => congrArg _ ?_
  --> S : Finset Site;  h : S ∈ (Problem.box n).powerset;  T : Finset Site
  --> x✝ : T ∈ (Problem.box n).powerset
  --> ⊢ ∑ i ∈ Problem.box (n + 1), MM (sh i S) (sh i T) = ∑ i ∈ Problem.box n, hh i S T - bd * idk S T
  rw [mem_powerset] at h; have B := bx_mono n.le_succ
  --> h : S ⊆ Problem.box n;  B : Problem.box n ⊆ Problem.box n.succ
  simp only [MM, sum_range_succ, sum_range_zero, sum_add_distrib, sum_sub_distrib, flux F T h 0 two_pos, flux F T h 1 one_lt_two, hh_sh, show ∀ x, sh x S = sh x T ↔ S = T from fun _ => map_inj, zero_add, sum_ite_irrel, ← sum_div, ← mul_sum, ← Nat.cast_sum, mass_sum F (h.trans B), idk, sum_const_zero]
  rw [← sum_subset B (f := fun y => hh y S T) fun y _ m => if_neg fun a => m (h a.1)]; split_ifs <;> push_cast <;> ring

end
end

section -- A.LMain

theorem main : Facts → Lower (0.4147350) := lower_bd

end
```

## Numerical facts for the upper bound

The proof assumes some finite numerical facts, as the proposition `Facts`, with their definitions in the namespace `Numerics`. They were checked in ball arithmetic by a generated program, which isn't shown.

## Proof for the upper bound

What is the same as in the lower bound's proof, or nearly so, is left out.

```lean
-- Left out here: 36 repetitive declarations (FS, sh, mem_sh, …, lower_of).
section
open Finset Problem Polynomial Numerics
noncomputable section
def Tb (p : ℕ) : ℕ → ℕ → ℝ := Nat.rec (fun _ => 1) fun t T x =>
  let i := own p (t+1) x; let r := x - pos p (t+1) i; let a := r / dm (nV i); let b := r % dm (nV i); let o := mo p t i; let d := dm (ev p t i)
  let g (n u v : ℕ) := ∑ j ∈ range n, A (u+j) * T (v + (if o = 2 then d else 1-o) * j)
  ∑ e ∈ range (ne t), g (if key (ch i e) % 2 = 0 then 0 else ln p t i e) (ab p t i e a b) (pos p t (ch i e) + ib o d a b)
open Lean Elab Tactic in
elab "krfl" : tactic => liftMetaFinishingTactic fun g => do g.assign (← Meta.mkEqRefl (← g.getType').appArg!)
lemma pv_eq (p) : pv p = ∑ r ∈ range 2, if key (ls p 300 + r) % 2 = 0 then 0 else (if r = 0 then -bd else 1) * Tb p 300 (pos p 300 (ls p 300 + r)) := by krfl

end
end

section -- A.U2

open Finset Problem Polynomial Numerics
noncomputable section
def gs (u : ℕ) : Site := (gx u, gy u)
def amp (x : Site) (u a : ℕ) (S : FS) : ℝ := if u < 2 then (if u = 1 ∧ S = ∅ then 1 else 0) else
  let s := bt S (gs u + x)
  if nx u s < u then ∑ j ∈ range (dm (nx u s)), A (ao u s + a * dm (nx u s) + j) * amp x (nx u s) j (S.erase (gs u + x)) else 0
def dZ (k o : ℕ) (z x : Site) : ℤ := if o = 0 then W k + x.1 - z.1 else if o = 1 then z.1 + 1 - x.1 else if o = 2 then H k + x.2 - z.2 else z.2 + 1 - x.2
lemma amp_sh (x d u a S) : amp x u a (sh d S) = amp (x + d) u a S := by
  induction u using Nat.strong_induction_on generalizing a S with | _ u ih => ?_
  --> ih : ∀ m < u, ∀ (a : ℕ) (S : FS), amp x m a (sh d S) = amp (x + d) m a S
  have e (z) : (sh d S).erase z = sh d (S.erase (z + d)) := by ext; /-> ⊢ a✝ ∈ Finset.erase (sh d S) z ↔ a✝ ∈ sh d (Finset.erase S (z + d)) -/ simp
  have b (z) : bt (sh d S) z = bt S (z + d) := by simp [bt]
  rw [amp, amp]; simp +contextual only [e, b, add_assoc, ih]; simp [sh]
lemma amp_supp (F : Facts) {x u a S} (hu : u < sz 1) (h : amp x u a S ≠ 0) : u ≠ 0 ∧
    (∀ z ∈ S, 1 < u ∧ cd (gx u) (gy u) ≤ 65 * (z.1 - x.1) + 64 * (z.2 - x.2) ∧ ∀ o < 4, 0 < dZ (gk u) o z x) ∧ ∀ o < 4, fl u o = 0 → ∃ z ∈ S, dZ (gk u) o z x = 1 := by
  induction u using Nat.strong_induction_on generalizing a S with | _ u ih => ?_
  --> ih : ∀ m < u, ∀ {a : ℕ} {S : FS}, m < sz 1 → amp x m a S ≠ 0 → m ≠ 0 ∧ (∀ z ∈ S, 1 < m ∧ ↑(cd (gx m) (gy m)) ≤ 65 * (z.1 - x.1) + 64 * (z.2 - x.2) ∧ ∀ o < 4, 0 < dZ (gk m) o z x) ∧ ∀ o < 4, fl m o = 0 → ∃ z ∈ S, dZ (gk m) o z x = 1
  rw [amp] at h; by_cases k : u < 2
  --> h : (if u < 2 then if u = 1 ∧ S = ∅ then 1 else 0 else have s := bt S (gs u + x); if nx u s < u then ∑ j ∈ range (dm (nx u s)), A (ao u s + a * dm (nx u s) + j) * amp x (nx u s) j (Finset.erase S (gs u + x)) else 0) ≠ 0
  --> k : u < 2
  · have := fun o h => (F.1 o h).1
    --> this : ∀ o < 4, fl 1 o ≠ 0
    simp [k] at h; /-> h : u = 1 ∧ S = ∅ -/ grind
  --> h : (if u < 2 then if u = 1 ∧ S = ∅ then 1 else 0 else have s := bt S (gs u + x); if nx u s < u then ∑ j ∈ range (dm (nx u s)), A (ao u s + a * dm (nx u s) + j) * amp x (nx u s) j (Finset.erase S (gs u + x)) else 0) ≠ 0
  --> k : ¬u < 2
  obtain ⟨c, d, e⟩ := (F.2.1 u hu (bt S (gs u + x)) (by grind [bt])).resolve_left k
  --> c : nx u (bt S (gs u + x)) < u
  --> d : nx u (bt S (gs u + x)) < 2 ∨ gk (nx u (bt S (gs u + x))) = gk u ∧ cd (gx u) (gy u) < cd (gx (nx u (bt S (gs u + x)))) (gy (nx u (bt S (gs u + x))))
  --> e : ∀ o < 4, 0 < ds (gk u) o (gx u) (gy u) 0 0 ∧ (nx u (bt S (gs u + x)) = 0 ∨ fl u o ≠ 0 ∨ fl (nx u (bt S (gs u + x))) o = 0 ∨ bt S (gs u + x) = 1 ∧ ds (gk u) o (gx u) (gy u) 0 0 = 1)
  simp only [k, c, if_true, if_false] at h
  --> h : ∑ j ∈ range (dm (nx u (bt S (gs u + x)))), A (ao u (bt S (gs u + x)) + a * dm (nx u (bt S (gs u + x))) + j) * amp x (nx u (bt S (gs u + x))) j (Finset.erase S (gs u + x)) ≠ 0
  obtain ⟨j, -, g⟩ := exists_ne_zero_of_sum_ne_zero h
  --> j : ℕ
  --> g : A (ao u (bt S (gs u + x)) + a * dm (nx u (bt S (gs u + x))) + j) * amp x (nx u (bt S (gs u + x))) j (Finset.erase S (gs u + x)) ≠ 0
  obtain ⟨p, q, r⟩ := ih _ c (by omega) (right_ne_zero_of_mul g)
  --> p : nx u (bt S (gs u + x)) ≠ 0
  --> q : ∀ z ∈ Finset.erase S (gs u + x), 1 < nx u (bt S (gs u + x)) ∧ ↑(cd (gx (nx u (bt S (gs u + x)))) (gy (nx u (bt S (gs u + x))))) ≤ 65 * (z.1 - x.1) + 64 * (z.2 - x.2) ∧ ∀ o < 4, 0 < dZ (gk (nx u (bt S (gs u + x)))) o z x
  --> r : ∀ o < 4, fl (nx u (bt S (gs u + x))) o = 0 → ∃ z ∈ Finset.erase S (gs u + x), dZ (gk (nx u (bt S (gs u + x)))) o z x = 1
  have D (o) : ds (gk u) o (gx u) (gy u) 0 0 = (dZ (gk u) o (gs u + x) x).toNat := by simp [ds, dZ, gs]; /-> ⊢ (if o = 0 then W (gk u) - gx u else if o = 1 then gx u + 1 else if o = 2 then H (gk u) - gy u else gy u + 1) = (if o = 0 then ↑(W (gk u)) - ↑(gx u) else if o = 1 then ↑(gx u) + x.1 + 1 - x.1 else if o = 2 then ↑(H (gk u)) - ↑(gy u) else ↑(gy u) + x.2 + 1 - x.2).toNat -/ split_ifs <;> omega
  clear ih h g; refine ⟨by omega, fun z hz => ⟨by omega, ?_⟩, fun o ho f => ?_⟩
  --> z : Site;  hz : z ∈ S
  --> ⊢ ↑(cd (gx u) (gy u)) ≤ 65 * (z.1 - x.1) + 64 * (z.2 - x.2) ∧ ∀ o < 4, 0 < dZ (gk u) o z x
  · by_cases w : z = gs u + x
    --> w : z = gs u + x
    · exact ⟨by simp [w, cd, gs], fun o ho => by grind⟩
    --> w : ¬z = gs u + x
    · have := q z (by grind); /-> this : 1 < nx u (bt S (gs u + x)) ∧ ↑(cd (gx (nx u (bt S (gs u + x)))) (gy (nx u (bt S (gs u + x))))) ≤ 65 * (z.1 - x.1) + 64 * (z.2 - x.2) ∧ ∀ o < 4, 0 < dZ (gk (nx u (bt S (gs u + x)))) o z x -/ grind
  --> o : ℕ;  ho : o < 4;  f : fl u o = 0
  · obtain e | e | e | e := (e o ho).2
    --> e : nx u (bt S (gs u + x)) = 0
    · omega
    --> e : fl u o ≠ 0
    · omega
    --> e : fl (nx u (bt S (gs u + x))) o = 0
    · have := r o ho e; /-> this : ∃ z ∈ Finset.erase S (gs u + x), dZ (gk (nx u (bt S (gs u + x)))) o z x = 1 -/ grind
    --> e : bt S (gs u + x) = 1 ∧ ds (gk u) o (gx u) (gy u) 0 0 = 1
    · exact ⟨gs u + x, by grind [bt], by grind⟩
def ins (s : ℕ) (z : Site) (S : FS) : FS := if s = 0 then S else insert z S
@[simp] lemma amp0 (x a S) : amp x 0 a S = 0 := by rw [amp]; /-> ⊢ (if 0 < 2 then if 0 = 1 ∧ S = ∅ then 1 else 0 else have s := bt S (gs 0 + x); if nx 0 s < 0 then ∑ j ∈ range (dm (nx 0 s)), A (ao 0 s + a * dm (nx 0 s) + j) * amp x (nx 0 s) j (Finset.erase S (gs 0 + x)) else 0) = 0 -/ simp
lemma amp_ins (F : Facts) {u x y a b s h : ℕ} {S} (hu : u < sz 1) (e : he u x y a b = h) (h2 : h < 2) (hs : s < 2) (hz : ((x, y) : Site) ∉ S) (c) :
    amp (a, b) u c (ins s (x, y) S) = ∑ j ∈ range (if h = 0 then 1 else dm (nu u s h)), A ((if h = 0 then 1 else ao u s + c * dm (nu u s h)) + j) * amp (a, b) (nu u s h) (if h = 0 then c else j) S := by
  unfold he at e; split_ifs at e with k l <;> subst e
  --> k : 1 < u ∧ gx u + a = x ∧ gy u + b = y;  h2 : 1 < 2
  --> ⊢ amp (↑a, ↑b) u c (ins s (↑x, ↑y) S) = ∑ j ∈ range (if 1 = 0 then 1 else dm (nu u s 1)), A ((if 1 = 0 then 1 else ao u s + c * dm (nu u s 1)) + j) * amp (↑a, ↑b) (nu u s 1) (if 1 = 0 then c else j) S
  · have g : gs u + ((a, b) : Site) = ((x, y) : Site) := by simp [gs]; /-> ⊢ ↑(gx u) + ↑a = ↑x ∧ ↑(gy u) + ↑b = ↑y -/ omega
    rw [amp, g, if_neg (by omega), show bt _ _ = s by grind [bt, ins], show Finset.erase _ _ = S by grind [ins]]
    --> ⊢ (have s := s; if nx u s < u then ∑ j ∈ range (dm (nx u s)), A (ao u s + c * dm (nx u s) + j) * amp (↑a, ↑b) (nx u s) j S else 0) = …
    exact if_pos ((F.2.1 u hu s hs).resolve_left (by omega)).1
  --> k : ¬(1 < u ∧ gx u + a = x ∧ gy u + b = y);  l : u < 2 ∨ cd x y < cd (gx u + a) (gy u + b)
  --> h2 : 0 < 2
  --> ⊢ amp (↑a, ↑b) u c (ins s (↑x, ↑y) S) = ∑ j ∈ range (if 0 = 0 then 1 else dm (nu u s 0)), A ((if 0 = 0 then 1 else ao u s + c * dm (nu u s 0)) + j) * amp (↑a, ↑b) (nu u s 0) (if 0 = 0 then c else j) S
  · interval_cases s <;> simp [ins, nu, A]
    --> hs : 1 < 2  ⊢ amp (↑a, ↑b) u c (insert (↑x, ↑y) S) = 0
    by_contra n; have := (amp_supp F hu n).2.1 _ (mem_insert_self _ _); simp only [cd] at *; /-> l : u < 2 ∨ 65 * x + 64 * y < 65 * (gx u + a) + 64 * (gy u + b);  n : ¬amp (↑a, ↑b) u c (insert (↑x, ↑y) S) = 0;  this : 1 < u ∧ ↑(65 * gx u + 64 * gy u) ≤ 65 * (↑x - ↑a) + 64 * (↑y - ↑b) ∧ ∀ o < 4, 0 < dZ (gk u) o (↑x, ↑y) (↑a, ↑b)  ⊢ False -/ omega
  --> k : ¬(1 < u ∧ gx u + a = x ∧ gy u + b = y);  l : ¬(u < 2 ∨ cd x y < cd (gx u + a) (gy u + b))
  --> h2 : 2 < 2
  --> ⊢ amp (↑a, ↑b) u c (ins s (↑x, ↑y) S) = ∑ j ∈ range (if 2 = 0 then 1 else dm (nu u s 2)), A ((if 2 = 0 then 1 else ao u s + c * dm (nu u s 2)) + j) * amp (↑a, ↑b) (nu u s 2) (if 2 = 0 then c else j) S
  · omega
def zz (p t : ℕ) : Site := (zx p t, zy p t)
def YY (p t : ℕ) : Site := (yx p t, yy p t)
def Ph (p t : ℕ) : FS := (range t).image (zz p)
def PP (p t j : ℕ) (S T : FS) : ℝ[X] := ∏ z ∈ Ph p t, wp (YY p j) z (bt S z) (bt T z)
def KK (p t m : ℕ) (S T : FS) : ℝ := if m = 1000 then ∑ j ∈ range t, if yx p j = 99 then 0 else cf 2 (PP p t j S T) else cf (m % 3) (PP p t (m / 3) S T)
lemma Ph_s (p t) : Ph p (t+1) = insert (zz p t) (Ph p t) := by simp [Ph, range_add_one]
lemma wp_eq (p j t) {s r} (a : s < 2) (b : r < 2) : wp (YY p j) (zz p t) s r = C (A (w0 (dis p j t) s r 0)) + C (A (w0 (dis p j t) s r 1)) * X := by
  have c : zz p t ∈ neighbours (YY p j) ↔ dis p j t = 1 := by simp only [mem_nb, zz, YY, dis]; /-> ⊢ ↑(zy p t) = ↑(yy p j) ∧ (↑(zx p t) = ↑(yx p j) + 1 ∨ ↑(zx p t) + 1 = ↑(yx p j)) ∨ ↑(zx p t) = ↑(yx p j) ∧ (↑(zy p t) = ↑(yy p j) + 1 ∨ ↑(zy p t) + 1 = ↑(yy p j)) ↔ yx p j - zx p t + (zx p t - yx p j) + (yy p j - zy p t) + (zy p t - yy p j) = 1 -/ omega
  have d : zz p t = YY p j ↔ dis p j t = 0 := by simp only [Prod.ext_iff, zz, YY, dis]; /-> ⊢ ↑(zx p t) = ↑(yx p j) ∧ ↑(zy p t) = ↑(yy p j) ↔ yx p j - zx p t + (zx p t - yx p j) + (yy p j - zy p t) + (zy p t - yy p j) = 0 -/ omega
  simp only [wp, c, d, w0]; by_cases h : dis p j t = 1 <;> simp only [h, if_true, if_false]
  --> h : dis p j t = 1
  --> ⊢ np s r = C (A (if s = r then if s = 0 then 3 else 2 else 5 - 0)) + C (A (if s = r then if s = 1 then 3 else 2 else 5 - 1)) * X
  · unfold np; /-> ⊢ C ((if s = r then 1 else 0) - nn s r) + C (nn s r) * X = … -/ congr 2 <;> interval_cases s <;> interval_cases r <;> norm_num [nn, A]
  --> h : ¬dis p j t = 1
  --> ⊢ (if s = r ∧ (dis p j t = 0 → s = 1) then 1 else 0) = C (A (if True ∧ s = r ∧ (dis p j t ≠ 0 ∨ s = 1) then 1 else 0)) + C (A (if 1 = 0 ∧ s = r ∧ (dis p j t ≠ 0 ∨ s = 1) then 1 else 0)) * X
  · simp only [imp_iff_not_or, true_and, one_ne_zero, false_and, if_false]; /-> ⊢ (if s = r ∧ (¬dis p j t = 0 ∨ s = 1) then 1 else 0) = C (A (if s = r ∧ (dis p j t ≠ 0 ∨ s = 1) then 1 else 0)) + C (A 0) * X -/ split_ifs <;> simp [A]
lemma wp_far {p j t} (h : 1 < dis p j t) (s r) : wp (YY p j) (zz p t) s r = C (if s = r then 1 else 0) := by
  rw [apply_ite C, C_1, C_0]; /-> ⊢ wp (YY p j) (zz p t) s r = if s = r then 1 else 0 -/ grind [wp, mem_nb, YY, zz, dis]
section
variable (F : Facts) {p : ℕ} (hp : p < sz 2)
include F hp
lemma zz_new {t} (h : t < 100) : zz p t ∉ Ph p t := by
  have := (F.2.2.2.2.1 p hp).1 t h; simp [Ph, zz]; /-> this : ∀ i < t, (zx p i ≠ zx p t ∨ zy p i ≠ zy p t) ∧ 1 < dis p i t  ⊢ ∀ x < t, zx p x = zx p t → ¬zy p x = zy p t -/ grind
lemma KK_cl {t m} (h : t < 100) (hm : m < 603) (S T) : KK p t (cl p t m) S T = cf (m % 3) (PP p t (m / 3) S T) := by
  obtain ⟨-, a, b, -⟩ := F.2.2.2.2.1 p hp
  --> a : ∀ t < 100, 1 < dis p 200 t;  b : ∀ j < 201, ∀ t < en p j, 1 < dis p j t
  unfold cl; split_ifs; swap; /-> h✝ : ¬t ≤ en p (m / 3)  ⊢ KK p t m S T = cf (m % 3) (PP p t (m / 3) S T) -/ exact if_neg (by omega)
  --> h✝ : t ≤ en p (m / 3)  ⊢ KK p t 602 S T = cf (m % 3) (PP p t (m / 3) S T)
  have e (j k) (c : k < 3) (d : ∀ i < t, 1 < dis p j i) : cf k (PP p t j S T) = ∏ z ∈ Ph p t, if bt S z = bt T z then 1 else 0 := by
    rw [PP, Ph, prod_congr rfl (g := fun z => C (if bt S z = bt T z then 1 else 0)) (by exact forall_mem_image.2 fun i h => wp_far (d i (mem_range.1 h)) _ _), ← map_prod, cf, coeff_mul_C]
    --> ⊢ ((1 + X + X ^ 2).coeff k * ∏ x ∈ image (zz p) (range t), if bt S x = bt T x then 1 else 0) = ∏ z ∈ image (zz p) (range t), if bt S z = bt T z then 1 else 0
    interval_cases k <;> simp [coeff_one, coeff_X, Ph]
  rw [KK, if_neg (by omega), e, e] <;> grind
lemma KK_s {t m s r S T} (h : t < 100) (hm : m < 603 ∨ m = 1000) (a : s < 2) (b : r < 2) (c : zz p t ∉ S) (d : zz p t ∉ T) :
    KK p (t+1) m (ins s (zz p t) S) (ins r (zz p t) T) = ∑ e ∈ range 3, A (w1 p t m s r e) * KK p t (mc p t m e) S T := by
  have n := zz_new F hp h
  --> n : zz p t ∉ Ph p t
  have e (j) : PP p (t+1) j (ins s (zz p t) S) (ins r (zz p t) T) = wp (YY p j) (zz p t) s r * PP p t j S T := by
    rw [PP, PP, Ph_s, prod_insert n]; congr 1; /-> ⊢ wp (YY p j) (zz p t) (bt (ins s (zz p t) S) (zz p t)) (bt (ins r (zz p t) T) (zz p t)) = wp (YY p j) (zz p t) s r -/ congr 1 <;> grind [bt, ins]
    --> ⊢ ∏ x ∈ Ph p t, wp (YY p j) x (bt (ins s (zz p t) S) x) (bt (ins r (zz p t) T) x) = ∏ z ∈ Ph p t, wp (YY p j) z (bt S z) (bt T z)
    refine prod_congr rfl fun z _ => ?_; /-> z : Site;  x✝ : z ∈ Ph p t  ⊢ wp (YY p j) z (bt (ins s (zz p t) S) z) (bt (ins r (zz p t) T) z) = wp (YY p j) z (bt S z) (bt T z) -/ congr 1 <;> grind [bt, ins]
  have A0 : A 0 = 0 := rfl
  have f (m) (k : m < 603) : cf (m % 3) (wp (YY p (m/3)) (zz p t) s r * PP p t (m/3) S T) = A (w0 (dis p (m/3) t) s r 0) * KK p t (cl p t m) S T + A (if m % 3 = 0 then 0 else w0 (dis p (m/3) t) s r 1) * KK p t (cl p t (m-1)) S T := by
    have g (a b q : ℝ[X]) : (1 + X + X ^ 2) * ((a + b * X) * q) = a * ((1 + X + X ^ 2) * q) + b * ((1 + X + X ^ 2) * q * X ^ 1) := by ring
    rw [KK_cl F hp h k, KK_cl F hp h (by omega), wp_eq _ _ _ a b, cf, g, coeff_add, coeff_C_mul, coeff_C_mul, coeff_mul_X_pow']
    --> ⊢ (A (w0 (dis p (m / 3) t) s r 0) * ((1 + X + X ^ 2) * PP p t (m / 3) S T).coeff (m % 3) + A (w0 (dis p (m / 3) t) s r 1) * if 1 ≤ m % 3 then ((1 + X + X ^ 2) * PP p t (m / 3) S T).coeff (m % 3 - 1) else 0) = A (w0 (dis p (m / 3) t) s r 0) * cf (m % 3) (PP p t (m / 3) S T) + … * cf ((m - 1) % 3) (PP p t ((m - 1) / 3) S T)
    by_cases z : m % 3 = 0; /-> z : m % 3 = 0 -/ simp [z, A0, cf]
    --> z : ¬m % 3 = 0
    rw [if_pos (by omega), if_neg z, show (m-1) / 3 = m / 3 by omega, show (m-1) % 3 = m % 3 - 1 by omega]; /-> ⊢ … + A (w0 (dis p (m / 3) t) s r 1) * … = … + A (w0 (dis p (m / 3) t) s r 1) * cf (m % 3 - 1) (PP p t (m / 3) S T) -/ rfl
  rw [KK]; simp only [e]; split_ifs with k
  --> k : m = 1000
  --> ⊢ (∑ x ∈ range (t + 1), if yx p x = 99 then 0 else cf 2 (wp (YY p x) (zz p t) s r * PP p t x S T)) = …
  · have g := f (3*t+2) (by omega)
    --> g : cf ((3 * t + 2) % 3) (wp (YY p ((3 * t + 2) / 3)) (zz p t) s r * PP p t ((3 * t + 2) / 3) S T) = A (w0 (dis p ((3 * t + 2) / 3) t) s r 0) * KK p t (cl p t (3 * t + 2)) S T + A (if (3 * t + 2) % 3 = 0 then 0 else w0 (dis p ((3 * t + 2) / 3) t) s r 1) * KK p t (cl p t (3 * t + 2 - 1)) S T
    have q : (3*t+2)/3 = t := by omega
    rw [sum_range_succ, sum_range_succ, add_comm]; congr 1
    --> ⊢ (if yx p t = 99 then 0 else cf 2 (wp (YY p t) (zz p t) s r * PP p t t S T)) = ∑ x ∈ range 2, A (w1 p t m s r x) * KK p t (mc p t m x) S T
    · simp [q] at g; /-> g : cf 2 (wp (YY p t) (zz p t) s r * PP p t t S T) = A (w0 (dis p t t) s r 0) * KK p t (cl p t (3 * t + 2)) S T + A (w0 (dis p t t) s r 1) * KK p t (cl p t (3 * t + 1)) S T -/ split_ifs with y <;> simp [sum_range_succ, w1, mc, m0, k, y, A0, g, q]
    --> ⊢ (∑ x ∈ range t, …) = A (w1 p t m s r 2) * KK p t (mc p t m 2) S T
    · rw [KK, if_pos (by rfl), mul_sum]; refine sum_congr rfl fun j hj => ?_
      --> j : ℕ;  hj : j ∈ range t
      --> ⊢ (if yx p j = 99 then 0 else cf 2 (wp (YY p j) (zz p t) s r * PP p t j S T)) = A (w1 p t m s r 2) * if yx p j = 99 then 0 else cf 2 (PP p t j S T)
      rw [wp_far ((F.2.2.2.2.1 p hp).1 t h j (mem_range.1 hj)).2, cf_C]; /-> ⊢ (if yx p j = 99 then 0 else (if s = r then 1 else 0) * cf 2 (PP p t j S T)) = … -/ by_cases y : s = r <;> simp [w1, k, y, A]
  --> k : ¬m = 1000  ⊢ cf (m % 3) (wp (YY p (m / 3)) (zz p t) s r * PP p t (m / 3) S T) = …
  · simp [f m (by omega), sum_range_succ, w1, mc, m0, k, A0]
def RR (p t v m s b : ℕ) (S T : FS) : ℝ := let z := zz p (t/3); let f := amp (ox p, oy p) v b
  if t % 3 = 2 then ∑ r ∈ range 2, f (ins r z T) * KK p (t/3+1) m (ins s z S) (ins r z T) else f (if t % 3 = 0 then T else ins s z T) * KK p (t/3) m S T
def Val (p t u v m s a b : ℕ) : ℝ := ∑ S ∈ (Ph p (t/3)).powerset ×ˢ (Ph p (t/3)).powerset, amp (22, 22) u a S.1 * RR p t v m s b S.1 S.2
lemma Val_s {t i} (h : t < 300) (h1 : nU i < sz 1) (h2 : nV i < sz 1) (hm : nM i < 603 ∨ nM i = 1000) (hd : md p t i < 2) (a b) :
    Val p (t+1) (nU i) (nV i) (nM i) (nS i) a b = ∑ e ∈ range (ne t), ∑ j ∈ range (ln p t i e), A (ab p t i e a b + j) *
      Val p t (eu p t i e) (ev p t i) (eM p t i e) (e % 2) (if mo p t i = 2 then j else a) (if mo p t i = 0 then j else b) := by
  have l : t / 3 < 100 := by omega
  have n := zz_new F hp l
  --> n : zz p (t / 3) ∉ Ph p (t / 3)
  have s : nS i < 2 := Nat.mod_lt _ two_pos
  simp only [Val, mul_sum, sum_comm (s := range _) (t := (_ : Finset (FS × FS)))]; simp only [sum_product]
  have N {S} (h : S ∈ (Ph p (t/3)).powerset) : zz p (t/3) ∉ S := notMem_of_mem_powerset_of_notMem h n
  obtain k | k | k : (t%3 = 0 ∧ (t+1)%3 = 1 ∧ (t+1)/3 = t/3) ∨ (t%3 = 1 ∧ (t+1)%3 = 2 ∧ (t+1)/3 = t/3) ∨ (t%3 = 2 ∧ (t+1)%3 = 0 ∧ (t+1)/3 = t/3+1) := by omega
  all_goals simp +decide only [k, RR, ne, ln, ab, eu, ev, eM, mo, md, wc, if_true, if_false] at hd ⊢
  --> hd : hv p t i < 2  ⊢ (long)
  · refine sum_congr rfl fun S c => sum_congr rfl fun T d => ?_
    --> S : Finset Site;  c : S ∈ powerset (Ph p (t / 3));  T : Finset Site;  d : T ∈ powerset (Ph p (t / 3))
    --> ⊢ (long)
    rw [zz, amp_ins F (h := hv p t i) h2 rfl hd s (N d), sum_range_one, sum_mul, mul_sum]; congr! 1
    --> a✝ : x✝ ∈ range (if hv p t i = 0 then 1 else dm (nu (nV i) (nS i) (hv p t i)))  ⊢ (long)
    by_cases y : hv p t i = 0 <;> simp [y] <;> ring
  --> k : t % 3 = 1 ∧ (t + 1) % 3 = 2 ∧ (t + 1) / 3 = t / 3;  hd : True  ⊢ (long)
  · refine sum_congr rfl fun S c => sum_congr rfl fun T d => ?_
    --> S : Finset Site;  c : S ∈ powerset (Ph p (t / 3));  T : Finset Site;  d : T ∈ powerset (Ph p (t / 3))
    --> ⊢ amp (22, 22) (nU i) a S * ∑ x ∈ range 2, amp (↑(ox p), ↑(oy p)) (nV i) b (ins x (zz p (t / 3)) T) * KK p (t / 3 + 1) (nM i) (ins (nS i) (zz p (t / 3)) S) (ins x (zz p (t / 3)) T) = ∑ x ∈ range 6, ∑ x_1 ∈ range 1, A (w1 p (t / 3) (nM i) (nS i) (x % 2) (x / 2) + x_1) * (amp (22, 22) (nU i) a S * (amp (↑(ox p), ↑(oy p)) (nV i) b (ins (x % 2) (zz p (t / 3)) T) * KK p (t / 3) (mc p (t / 3) (nM i) (x / 2)) S T))
    simp [sum_range_succ, KK_s F hp l hm s _ (N c) (N d)]; ring
  --> k : t % 3 = 2 ∧ (t + 1) % 3 = 0 ∧ (t + 1) / 3 = t / 3 + 1;  hd : hu p t i < 2  ⊢ (long)
  · simp only [Ph_s, sum_powerset_insert n, ← sum_add_distrib]
    refine sum_congr rfl fun S c => sum_congr rfl fun T d => ?_
    --> S : Finset Site;  c : S ∈ powerset (Ph p (t / 3));  T : Finset Site;  d : T ∈ powerset (Ph p (t / 3))
    --> ⊢ (long)
    trans ∑ e ∈ range 2, amp ((22:ℕ), (22:ℕ)) (nU i) a (ins e (zz p (t/3)) S) * RR p t (nV i) (nM i) (e%2) b S T
    · simp [sum_range_succ, RR, k, ins]; ring
    refine sum_congr rfl fun e g => ?_
    --> e : ℕ;  g : e ∈ range 2  ⊢ (long)
    rw [zz, amp_ins F (h := hu p t i) h1 rfl hd (mem_range.1 g) (N c), sum_mul]; congr! 1
    --> a✝ : x✝ ∈ range (if hu p t i = 0 then 1 else dm (nu (nU i) e (hu p t i)))  ⊢ (long)
    by_cases y : hu p t i = 0 <;> simp [y, RR, k, zz, mul_assoc]
lemma Val_eq (t) (h : t ≤ 300) : ∀ i, ls p t ≤ i → i - ls p t < cnt p t → ∀ a < dm (nU i), ∀ b < dm (nV i),
    Val p t (nU i) (nV i) (nM i) (nS i) a b = if key i % 2 = 0 then 0 else Tb p t (pos p t i + (a * dm (nV i) + b)) := by
  induction' t with t ih <;> intro i c d a ha b hb
  --> h : 0 ≤ 300;  i : ℕ;  c : ls p 0 ≤ i;  d : i - ls p 0 < cnt p 0;  a : ℕ;  ha : a < dm (nU i);  b : ℕ
  --> hb : b < dm (nV i)
  --> ⊢ Val p 0 (nU i) (nV i) (nM i) (nS i) a b = if key i % 2 = 0 then 0 else Tb p 0 (pos p 0 i + (a * dm (nV i) + b))
  · obtain ⟨-, -, -, e, -, f⟩ := F.2.2.2.2.1 p hp
    --> e : cnt p 0 = 2
    --> f : ∀ r < 2, nU (ls p 0 + r) = 1 ∧ nV (ls p 0 + r) = 1 ∧ nM (ls p 0 + r) = 602 + 398 * r ∧ key (ls p 0 + r) % 2 = 1 - r ∧ pos p 0 (ls p 0 + r) = r
    obtain ⟨r, rfl⟩ := exists_add_of_le c
    --> r : ℕ;  c : ls p 0 ≤ ls p 0 + r;  d : ls p 0 + r - ls p 0 < cnt p 0;  ha : a < dm (nU (ls p 0 + r))
    --> hb : b < dm (nV (ls p 0 + r))
    --> ⊢ Val p 0 (nU (ls p 0 + r)) (nV (ls p 0 + r)) (nM (ls p 0 + r)) (nS (ls p 0 + r)) a b = if key (ls p 0 + r) % 2 = 0 then 0 else Tb p 0 (pos p 0 (ls p 0 + r) + (a * dm (nV (ls p 0 + r)) + b))
    have r2 : r < 2 := by omega
    simp [f r r2, Val, Ph, RR, KK, PP]; rw [amp, amp]; interval_cases r <;> simp [cf, coeff_one, coeff_X, Tb]
  --> ih : t ≤ 300 → ∀ (i : ℕ), ls p t ≤ i → i - ls p t < cnt p t → ∀ a < dm (nU i), ∀ b < dm (nV i), Val p t (nU i) (nV i) (nM i) (nS i) a b = if key i % 2 = 0 then 0 else Tb p t (pos p t i + (a * dm (nV i) + b))
  --> h : t + 1 ≤ 300;  i : ℕ;  c : ls p (t + 1) ≤ i;  d : i - ls p (t + 1) < cnt p (t + 1);  a : ℕ
  --> ha : a < dm (nU i);  b : ℕ;  hb : b < dm (nV i)
  --> ⊢ Val p (t + 1) (nU i) (nV i) (nM i) (nS i) a b = if key i % 2 = 0 then 0 else Tb p (t + 1) (pos p (t + 1) i + (a * dm (nV i) + b))
  have f := F.2.2.2.2.2.1 p hp t h _ d
  --> f : okn p t (ls p (t + 1) + (i - ls p (t + 1))) = 1
  rw [Nat.add_sub_cancel' c, okn, one_ne_zero.ite_eq_left_iff] at f
  obtain ⟨h1, h2, h3, h4, o, f⟩ := f
  --> h1 : nU i < sz 1;  h2 : nV i < sz 1;  h3 : nM i < 603 ∨ nM i = 1000;  h4 : md p t i < 2
  --> o : key i % 2 = 0 ∨ ∀ x < dm (nU i) * dm (nV i), own p (t + 1) (pos p (t + 1) i + x) = i
  --> f : ∀ e < ne t, ch i e = 0 ∧ (eu p t i e = 0 ∨ ev p t i = 0 ∨ wc p t i e = 0) ∨ ls p t ≤ ch i e ∧ ch i e - ls p t < cnt p t ∧ nU (ch i e) = eu p t i e ∧ nV (ch i e) = ev p t i ∧ nM (ch i e) = eM p t i e ∧ nS (ch i e) = e % 2 ∧ key (ch i e) % 2 ≤ key i % 2 ∧ eu p t i e ≠ 0 ∧ ev p t i ≠ 0
  rw [Val_s F hp h h1 h2 h3 h4]
  --> ⊢ ∑ e ∈ range (ne t), ∑ j ∈ range (ln p t i e), A (ab p t i e a b + j) * Val p t (eu p t i e) (ev p t i) (eM p t i e) (e % 2) (if mo p t i = 2 then j else a) (if mo p t i = 0 then j else b) = …
  trans ∑ e ∈ range (ne t), ∑ j ∈ range (if key (ch i e) % 2 = 0 then 0 else ln p t i e), A (ab p t i e a b + j) * Tb p t (pos p t (ch i e) + ib (mo p t i) (dm (ev p t i)) a b + (if mo p t i = 2 then dm (ev p t i) else 1 - mo p t i) * j)
  --> ⊢ … = ∑ e ∈ range (ne t), ∑ j ∈ range (if key (ch i e) % 2 = 0 then 0 else ln p t i e), A (ab p t i e a b + j) * Tb p t (pos p t (ch i e) + ib (mo p t i) (dm (ev p t i)) a b + (if mo p t i = 2 then dm (ev p t i) else 1 - mo p t i) * j)
  · refine sum_congr rfl fun e g => ?_
    --> e : ℕ;  g : e ∈ range (ne t)
    --> ⊢ ∑ j ∈ range (ln p t i e), A (ab p t i e a b + j) * Val p t (eu p t i e) (ev p t i) (eM p t i e) (e % 2) (if mo p t i = 2 then j else a) (if mo p t i = 0 then j else b) = ∑ j ∈ range (if key (ch i e) % 2 = 0 then 0 else ln p t i e), A (ab p t i e a b + j) * Tb p t (pos p t (ch i e) + ib (mo p t i) (dm (ev p t i)) a b + (if mo p t i = 2 then dm (ev p t i) else 1 - mo p t i) * j)
    obtain ⟨z, y⟩ | ⟨c, d, u, v, m, s, -, w⟩ := f e (mem_range.1 g) <;> clear o f
    --> z : ch i e = 0;  y : eu p t i e = 0 ∨ ev p t i = 0 ∨ wc p t i e = 0
    · rw [z, if_pos F.2.2.2.1]; obtain y | y | y := y; simp [y, Val]; /-> y : ev p t i = 0  ⊢ … = ∑ j ∈ range 0, A (ab p t i e a b + j) * Tb p t (pos p t 0 + ib (mo p t i) (dm (ev p t i)) a b + …) -/ simp [y, Val, RR]
      --> y : wc p t i e = 0
      --> ⊢ … = ∑ j ∈ range 0, A (ab p t i e a b + j) * Tb p t (pos p t 0 + ib (mo p t i) (dm (ev p t i)) a b + …)
      have : t % 3 = 1 := by by_contra k; /-> k : ¬t % 3 = 1  ⊢ False -/ simp [wc, k] at y
      simp [ln, ab, md, this, y, A]
    --> c : ls p t ≤ ch i e;  d : ch i e - ls p t < cnt p t;  u : nU (ch i e) = eu p t i e
    --> v : nV (ch i e) = ev p t i;  m : nM (ch i e) = eM p t i e;  s : nS (ch i e) = e % 2
    --> w : eu p t i e ≠ 0 ∧ ev p t i ≠ 0
    have I := ih (by omega) _ c d; rw [u, v, m, s] at I; clear ih u v m s c d
    --> c : ls p (t + 1) ≤ i;  d : i - ls p (t + 1) < cnt p (t + 1)
    --> I : ∀ a < dm (eu p t i e), ∀ b < dm (ev p t i), Val p t (eu p t i e) (ev p t i) (eM p t i e) (e % 2) a b = if key (ch i e) % 2 = 0 then 0 else Tb p t (pos p t (ch i e) + (a * dm (ev p t i) + b))
    rw [sum_congr rfl fun j k => congrArg _ (I _ (by clear I; grind [ln, mo, md, eu, nu]) _ (by clear I; /-> j : ℕ;  k : j ∈ range (ln p t i e)  ⊢ (if mo p t i = 0 then j else b) < dm (ev p t i) -/ grind [ln, mo, md, ev, nu]))]
    --> ⊢ (∑ j ∈ range (ln p t i e), A (ab p t i e a b + j) * if key (ch i e) % 2 = 0 then 0 else Tb p t (pos p t (ch i e) + ((if mo p t i = 2 then j else a) * dm (ev p t i) + if mo p t i = 0 then j else b))) = …
    by_cases z : key (ch i e) % 2 = 0; /-> z : key (ch i e) % 2 = 0 -/ simp [z]
    --> z : ¬key (ch i e) % 2 = 0
    simp only [if_neg z]; congr! 3
    --> a✝ : x✝ ∈ range (ln p t i e)
    --> ⊢ pos p t (ch i e) + ((if mo p t i = 2 then x✝ else a) * dm (ev p t i) + if mo p t i = 0 then x✝ else b) = … + … * x✝
    have : mo p t i < 3 := by unfold mo; /-> ⊢ (if md p t i = 0 then 1 else t % 3) < 3 -/ split <;> omega
    interval_cases mo p t i <;> simp [ib] <;> ring
  --> ⊢ ∑ e ∈ range (ne t), ∑ j ∈ range (if key (ch i e) % 2 = 0 then 0 else ln p t i e), A (ab p t i e a b + j) * Tb p t (pos p t (ch i e) + ib (mo p t i) (dm (ev p t i)) a b + (if mo p t i = 2 then dm (ev p t i) else 1 - mo p t i) * j) = …
  by_cases z : key i % 2 = 0; rw [if_pos z]; /-> z : key i % 2 = 0  ⊢ ∑ e ∈ range (ne t), ∑ j ∈ range (if key (ch i e) % 2 = 0 then 0 else ln p t i e), A (ab p t i e a b + j) * Tb p t (pos p t (ch i e) + ib (mo p t i) (dm (ev p t i)) a b + (if mo p t i = 2 then dm (ev p t i) else 1 - mo p t i) * j) = 0 -/ exact sum_eq_zero fun e g => by have := F.2.2.2.1; rw [if_pos (by obtain k | k := f e (mem_range.1 g); rwa [k.1]; omega)]; /-> e : ℕ;  g : e ∈ range (ne t);  this : key 0 % 2 = 0  ⊢ ∑ j ∈ range 0, … = 0 -/ rfl
  --> z : ¬key i % 2 = 0
  rw [if_neg z]; symm; change ∑ e ∈ _, _ = _
  simp only [o.resolve_left z (a * dm (nV i) + b) (by nlinarith), Nat.add_sub_cancel_left, Nat.mul_add_mod_of_lt hb, show (a * dm (nV i) + b) / dm (nV i) = a from Nat.div_eq_of_lt_le (by omega) (by linarith)]; rfl
end

end
end

section -- A.U3

open Finset Problem Polynomial Numerics
noncomputable section
attribute [local irreducible] Tb pv
lemma rt_supp (F : Facts) {k x S} (hk : k < sz 0) (h : amp x (rt k) 0 S ≠ 0) (o) (ho : o < 4) : (∀ z ∈ S, 0 < dZ k o z x) ∧ ∃ z ∈ S, dZ k o z x = 1 := by
  have a := amp_supp F (F.2.2.1 k hk).1 h
  --> a : rt k ≠ 0 ∧ (∀ z ∈ S, 1 < rt k ∧ ↑(cd (gx (rt k)) (gy (rt k))) ≤ 65 * (z.1 - x.1) + 64 * (z.2 - x.2) ∧ ∀ o < 4, 0 < dZ (gk (rt k)) o z x) ∧ ∀ o < 4, fl (rt k) o = 0 → ∃ z ∈ S, dZ (gk (rt k)) o z x = 1
  have b := (F.1 o ho).2 k hk
  --> b : fl (rt k) o = 0 ∧ gk (rt k) = k ∧ dm (rt k) = 1
  rw [b.2.1] at a; /-> a : rt k ≠ 0 ∧ (∀ z ∈ S, 1 < rt k ∧ … ∧ ∀ o < 4, 0 < dZ k o z x) ∧ ∀ o < 4, fl (rt k) o = 0 → ∃ z ∈ S, dZ k o z x = 1 -/ exact ⟨fun z h => (a.2.1 z h).2.2 o ho, a.2.2 o ho b.1⟩
lemma rt_box (F : Facts) {k x S z} (hk : k < sz 0) (h : amp x (rt k) 0 S ≠ 0) (m : z ∈ S) : ∃ i < W k, ∃ j < H k, z = (i + x.1, j + x.2) := by
  have a := fun o ho => (rt_supp F hk h o ho).1 z m
  --> a : ∀ o < 4, 0 < dZ k o z x
  simp only [Nat.forall_lt_succ_right] at a; simp [dZ] at a
  --> a : ((z.1 < ↑(W k) + x.1 ∧ x.1 ≤ z.1) ∧ z.2 < ↑(H k) + x.2) ∧ x.2 ≤ z.2
  exact ⟨(z.1 - x.1).toNat, by omega, (z.2 - x.2).toNat, by omega, by ext <;> simp only <;> omega⟩
def KE (S T : FS) : ℝ := ∑ y ∈ S, hh y S T - bd * idk S T
def qq (k l : ℕ) (x d : Site) : ℝ := ∑ᶠ S : FS × FS, amp x (rt k) 0 S.1 * amp d (rt l) 0 S.2 * KE S.1 S.2
lemma qq_eq {k l x d} (B : FS) (K : FS → FS → ℝ) (h : ∀ S T, amp x (rt k) 0 S ≠ 0 → amp d (rt l) 0 T ≠ 0 → S ⊆ B ∧ T ⊆ B ∧ KE S T = K S T) :
    qq k l x d = ∑ S ∈ B.powerset ×ˢ B.powerset, amp x (rt k) 0 S.1 * amp d (rt l) 0 S.2 * K S.1 S.2 := by
  rw [← finsum_eq_sum_of_support_subset _ fun S => by have := h S.1 S.2; simp; /-> S : Finset Site × Finset Site;  this : amp x (rt k) 0 S.1 ≠ 0 → amp d (rt l) 0 S.2 ≠ 0 → S.1 ⊆ B ∧ S.2 ⊆ B ∧ KE S.1 S.2 = K S.1 S.2  ⊢ ¬amp x (rt k) 0 S.1 = 0 → ¬amp d (rt l) 0 S.2 = 0 → ¬K S.1 S.2 = 0 → S.1 ⊆ B ∧ S.2 ⊆ B -/ tauto]
  --> ⊢ qq k l x d = ∑ᶠ (i : Finset Site × Finset Site), amp x (rt k) 0 i.1 * amp d (rt l) 0 i.2 * K i.1 i.2
  exact finsum_congr fun S => by have := h S.1 S.2; simp; /-> S : FS × FS;  this : amp x (rt k) 0 S.1 ≠ 0 → amp d (rt l) 0 S.2 ≠ 0 → S.1 ⊆ B ∧ S.2 ⊆ B ∧ KE S.1 S.2 = K S.1 S.2  ⊢ KE S.1 S.2 = K S.1 S.2 ∨ amp x (rt k) 0 S.1 = 0 ∨ amp d (rt l) 0 S.2 = 0 -/ tauto
lemma qq_sh (k l x d e) : qq k l (x + e) (d + e) = qq k l x d := by
  refine Eq.trans (finsum_congr fun ⟨S, T⟩ => ?_) (finsum_comp_equiv ((Equiv.subRight e).finsetCongr.prodCongr (Equiv.subRight e).finsetCongr))
  --> x✝ : FS × FS;  S T : FS  ⊢ (long)
  change _ = amp _ _ _ (sh e S) * amp _ _ _ (sh e T) * KE (sh e S) (sh e T)
  --> ⊢ amp (x + e) (rt k) 0 (S, T).1 * amp (d + e) (rt l) 0 (S, T).2 * KE (S, T).1 (S, T).2 = amp x (rt k) 0 (sh e S) * amp d (rt l) 0 (sh e T) * KE (sh e S) (sh e T)
  simp only [amp_sh, KE, hh_sh]; /-> ⊢ amp (x + e) (rt k) 0 S * amp (d + e) (rt l) 0 T * (∑ x ∈ S, hh x S T - bd * idk S T) = amp (x + e) (rt k) 0 S * amp (d + e) (rt l) 0 T * (∑ x ∈ sh e S, hh (x + e) S T - bd * idk (sh e S) (sh e T)) -/ simp [sh, idk]
lemma hh_ne {y S T} (h : hh y S T ≠ 0) : y ∈ S ∧ y ∈ T ∧ Agr (neighbours y) S T := by
  classical
  have := (ite_ne_right_iff.1 h).1
  --> this : y ∈ S ∧ Agr (neighbours y) S T
  exact ⟨this.1, (this.2 y (by simp [mem_nb])).1 this.1, this.2⟩
lemma KE_eq {S T B} (h : S ⊆ B) : KE S T = ∑ y ∈ B, hh y S T - bd * idk S T := by rw [KE, sum_subset h (by simp +contextual [hh])]
lemma qq_sym (k l x d) : qq k l x d = qq l k d x := by
  refine Eq.trans (finsum_congr fun ⟨S, T⟩ => ?_) (finsum_comp_equiv (Equiv.prodComm _ _))
  --> x✝ : FS × FS;  S T : FS
  --> ⊢ amp x (rt k) 0 (S, T).1 * amp d (rt l) 0 (S, T).2 * KE (S, T).1 (S, T).2 = amp d (rt l) 0 ((Equiv.prodComm FS FS) (S, T)).1 * amp x (rt k) 0 ((Equiv.prodComm FS FS) (S, T)).2 * KE ((Equiv.prodComm FS FS) (S, T)).1 ((Equiv.prodComm FS FS) (S, T)).2
  dsimp; rw [KE_eq (B := S ∪ T) subset_union_left, KE_eq (B := S ∪ T) subset_union_right, mul_comm (amp ..)]; congr! 2
  --> ⊢ ∑ y ∈ S ∪ T, hh y S T = ∑ y ∈ S ∪ T, hh y T S
  · congr! 1 with y; have : y ∉ neighbours y := by simp [mem_nb]
    --> y : Site;  a✝ : y ∈ S ∪ T  ⊢ hh y S T = hh y T S
    unfold hh; congr 1; grind [Agr]; congr! 2; /-> a✝ : x✝ ∈ neighbours y  ⊢ np (bt S x✝) (bt T x✝) = np (bt T x✝) (bt S x✝) -/ grind [np, nn]
  --> ⊢ bd * idk S T = bd * idk T S
  · grind [idk]
lemma good (F : Facts) {k l a b : ℕ} {S T y} (hk : k < sz 0) (hl : l < sz 0) (s : amp (22, 22) (rt k) 0 S ≠ 0) (t : amp (a, b) (rt l) 0 T ≠ 0) (h : y ∈ S ∧ y ∈ T ∧ Agr (neighbours y) S T) :
    ∃ i < W k + 22, ∃ j < H k + 22, y = ((i, j) : Site) ∧ ∑ o ∈ range 4, bad (ds k o i j 22 22) (ds l o i j a b) = 0 := by
  obtain ⟨i, c, j, d, e⟩ := rt_box F hk s h.1
  --> i : ℕ;  c : i < W k;  j : ℕ;  d : j < H k;  e : y = (↑i + (22, 22).1, ↑j + (22, 22).2)
  refine ⟨i + 22, by omega, j + 22, by omega, e, sum_eq_zero fun o ho => if_pos ?_⟩
  --> o : ℕ;  ho : o ∈ range 4
  --> ⊢ 0 < ds k o (i + 22) (j + 22) 22 22 ∧ 0 < ds l o (i + 22) (j + 22) a b ∧ (ds k o (i + 22) (j + 22) 22 22 = ds l o (i + 22) (j + 22) a b ∨ ds k o (i + 22) (j + 22) 22 22 + ds l o (i + 22) (j + 22) a b < 4)
  have D (k a b) : ds k o (i+22) (j+22) a b = (dZ k o y (a, b)).toNat := by simp only [ds, dZ, e]; /-> ⊢ (if o = 0 then W k + a - (i + 22) else if o = 1 then i + 22 + 1 - a else if o = 2 then H k + b - (j + 22) else j + 22 + 1 - b) = (if o = 0 then ↑(W k) + ↑a - (↑i + 22) else if o = 1 then ↑i + 22 + 1 - ↑a else if o = 2 then ↑(H k) + ↑b - (↑j + 22) else ↑j + 22 + 1 - ↑b).toNat -/ split_ifs <;> omega
  have E (z) : dZ k o z (22, 22) - dZ k o y (22, 22) = dZ l o z (a, b) - dZ l o y (a, b) ∧ (z ∈ neighbours y → dZ l o y (a, b) ≤ dZ l o z (a, b) + 1) := by simp only [dZ, mem_nb]; split_ifs <;> omega
  obtain ⟨f, u, g⟩ := rt_supp F hk s o (mem_range.1 ho)
  --> f : ∀ z ∈ S, 0 < dZ k o z (22, 22);  u : Site;  g : u ∈ S ∧ dZ k o u (22, 22) = 1
  obtain ⟨f', v, g'⟩ := rt_supp F hl t o (mem_range.1 ho)
  --> f' : ∀ z ∈ T, 0 < dZ l o z (↑a, ↑b);  v : Site;  g' : v ∈ T ∧ dZ l o v (↑a, ↑b) = 1
  have e1 := f y; have e2 := f v; have e3 := f' y; have e4 := f' u; have e5 := E u; have e6 := E v; have e7 := h.2.2 u; have e8 := h.2.2 v
  --> e1 : y ∈ S → 0 < dZ k o y (22, 22);  e2 : v ∈ S → 0 < dZ k o v (22, 22)
  --> e3 : y ∈ T → 0 < dZ l o y (↑a, ↑b);  e4 : u ∈ T → 0 < dZ l o u (↑a, ↑b)
  --> e5 : dZ k o u (22, 22) - dZ k o y (22, 22) = dZ l o u (↑a, ↑b) - dZ l o y (↑a, ↑b) ∧ (u ∈ neighbours y → dZ l o y (↑a, ↑b) ≤ dZ l o u (↑a, ↑b) + 1)
  --> e6 : dZ k o v (22, 22) - dZ k o y (22, 22) = dZ l o v (↑a, ↑b) - dZ l o y (↑a, ↑b) ∧ (v ∈ neighbours y → dZ l o y (↑a, ↑b) ≤ dZ l o v (↑a, ↑b) + 1)
  --> e7 : u ∉ neighbours y → (u ∈ S ↔ u ∈ T);  e8 : v ∉ neighbours y → (v ∈ S ↔ v ∈ T)
  rw [D, D]; clear D E e; push_cast; /-> ⊢ 0 < (dZ k o y (22, 22)).toNat ∧ 0 < (dZ l o y (↑a, ↑b)).toNat ∧ ((dZ k o y (22, 22)).toNat = (dZ l o y (↑a, ↑b)).toNat ∨ (dZ k o y (22, 22)).toNat + (dZ l o y (↑a, ↑b)).toNat < 4) -/ by_cases i : u ∈ neighbours y <;> by_cases j : v ∈ neighbours y <;> simp only [h.1, h.2.1, g.1, g'.1, i, j, true_imp_iff, true_iff, iff_true, not_false_eq_true] at e1 e2 e3 e4 e5 e6 e7 e8 <;> (try specialize e2 e8) <;> (try specialize e4 e7) <;> omega
lemma has_mem {p x y z} (h : has p x y ≠ 0) (e : z = ((x, y) : Site)) : z ∈ Ph p 100 := by simpa [has, Ph, zz, e] using h
lemma qq_pv (F : Facts) {k l a b p : ℕ} (hk : k < sz 0) (hl : l < sz 0) (h : okp k l a b p = 1 ∧ cov p k 22 22 = 1 ∧ cov p l a b = 1) : qq k l (22, 22) (a, b) = if p < sz 2 then pv p else 0 := by
  simp only [okp, cov, one_ne_zero.ite_eq_left_iff] at h
  obtain ⟨⟨c, d⟩, e, f⟩ := h
  --> c : p ≥ sz 2 ∨ ox p = a ∧ oy p = b ∧ ∀ r < 2, nU (ls p 300 + r) = rt k ∧ nV (ls p 300 + r) = rt l ∧ nM (ls p 300 + r) = 602 + 398 * r
  --> d : ∀ x < W k + 22, ∀ y < H k + 22, ∑ o ∈ range 4, bad (ds k o x y 22 22) (ds l o x y a b) ≠ 0 ∨ p < sz 2 ∧ (∑ j ∈ range 100, if yx p j = x ∧ yy p j = y then 1 else 0) = 1
  --> e : p ≥ sz 2 ∨ ∀ x < W k, ∀ y < H k, has p (x + 22) (y + 22) ≠ 0
  --> f : p ≥ sz 2 ∨ ∀ x < W l, ∀ y < H l, has p (x + a) (y + b) ≠ 0
  have G {S T : FS} {y} (s : amp (22, 22) (rt k) 0 S ≠ 0) (t : amp (a, b) (rt l) 0 T ≠ 0) (h : y ∈ S ∧ y ∈ T ∧ Agr (neighbours y) S T) : p < sz 2 ∧ y.1 < 99 ∧ (∑ j ∈ range 100, if YY p j = y then (1:ℝ) else 0) = 1 := by
    obtain ⟨i, u, j, v, rfl, w⟩ := @good F k l a b S T y hk hl s t h
    --> i : ℕ;  u : i < W k + 22;  j : ℕ;  v : j < H k + 22
    --> w : ∑ o ∈ range 4, bad (ds k o i j 22 22) (ds l o i j a b) = 0
    --> h : (↑i, ↑j) ∈ S ∧ (↑i, ↑j) ∈ T ∧ Agr (neighbours (↑i, ↑j)) S T
    --> ⊢ p < sz 2 ∧ (↑i, ↑j).1 < 99 ∧ (∑ j_1 ∈ range 100, if YY p j_1 = (↑i, ↑j) then 1 else 0) = 1
    have r := (d i u j v).neg_resolve_left w; have := F.2.2.1 k hk
    --> r : p < sz 2 ∧ (∑ j_1 ∈ range 100, if yx p j_1 = i ∧ yy p j_1 = j then 1 else 0) = 1
    --> this : rt k < sz 1 ∧ W k < 50 ∧ H k < 50
    exact ⟨r.1, by omega, by simpa [YY] using r.2⟩
  split_ifs with hp; swap
  --> hp : ¬p < sz 2  ⊢ qq k l (22, 22) (↑a, ↑b) = 0
  · refine finsum_eq_zero_of_forall_eq_zero fun ⟨S, T⟩ => ?_
    --> x✝ : FS × FS;  S T : FS
    --> ⊢ amp (22, 22) (rt k) 0 (S, T).1 * amp (↑a, ↑b) (rt l) 0 (S, T).2 * KE (S, T).1 (S, T).2 = 0
    by_contra n; simp only [mul_eq_zero, not_or] at n
    --> n : (¬amp (22, 22) (rt k) 0 S = 0 ∧ ¬amp (↑a, ↑b) (rt l) 0 T = 0) ∧ ¬KE S T = 0  ⊢ False
    obtain ⟨y, m, -⟩ := (rt_supp F hk n.1.1 0 (by simp)).2
    --> y : Site;  m : y ∈ S
    refine n.2 ?_; rw [KE, sum_eq_zero fun y _ => by_contra fun h => hp (G n.1.1 n.1.2 (hh_ne h)).1, idk, if_neg fun h : S = T => hp (G n.1.1 n.1.2 ⟨m, by simp [← h, m, Agr]⟩).1]; /-> ⊢ 0 - bd * 0 = 0 -/ simp
  --> hp : p < sz 2  ⊢ qq k l (22, 22) (↑a, ↑b) = pv p
  simp only [ge_iff_le, hp.not_ge, false_or] at c e f; obtain ⟨rfl, rfl, c⟩ := c
  --> e : ∀ x < W k, ∀ y < H k, has p (x + 22) (y + 22) ≠ 0
  --> c : ∀ r < 2, nU (ls p 300 + r) = rt k ∧ nV (ls p 300 + r) = rt l ∧ nM (ls p 300 + r) = 602 + 398 * r
  --> d : ∀ x < W k + 22, ∀ y < H k + 22, ∑ o ∈ range 4, bad (ds k o x y 22 22) (ds l o x y (ox p) (oy p)) ≠ 0 ∨ …
  --> G : ∀ {S T : FS} {y : Site}, amp (22, 22) (rt k) 0 S ≠ 0 → amp (↑(ox p), ↑(oy p)) (rt l) 0 T ≠ 0 → …
  --> f : ∀ x < W l, ∀ y < H l, has p (x + ox p) (y + oy p) ≠ 0
  --> ⊢ qq k l (22, 22) (↑(ox p), ↑(oy p)) = pv p
  obtain ⟨-, far, -, -, cn, -⟩ := F.2.2.2.2.1 p hp
  --> far : ∀ t < 100, 1 < dis p 200 t;  cn : cnt p 300 = 2
  rw [qq_eq (Ph p 100) fun S T => ∑ r ∈ range 2, (if r = 0 then -bd else 1) * KK p 100 (602 + 398 * r) S T, pv_eq]
  --> ⊢ ∑ S ∈ powerset (Ph p 100) ×ˢ powerset (Ph p 100), amp (22, 22) (rt k) 0 S.1 * amp (↑(ox p), ↑(oy p)) (rt l) 0 S.2 * ∑ r ∈ range 2, (if r = 0 then -bd else 1) * KK p 100 (602 + 398 * r) S.1 S.2 = ∑ r ∈ range 2, if key (ls p 300 + r) % 2 = 0 then 0 else (if r = 0 then -bd else 1) * Tb p 300 (pos p 300 (ls p 300 + r))
  · simp only [mul_sum]; rw [sum_comm]; refine sum_congr rfl fun r h => ?_
    --> r : ℕ;  h : r ∈ range 2
    --> ⊢ ∑ x ∈ …, amp (22, 22) (rt k) 0 x.1 * amp (↑(ox p), ↑(oy p)) (rt l) 0 x.2 * ((if r = 0 then -bd else 1) * KK p 100 (602 + 398 * r) x.1 x.2) = …
    rw [mem_range] at h; have o := (F.1 0 (by simp)).2
    --> h : r < 2;  o : ∀ k < sz 0, fl (rt k) 0 = 0 ∧ gk (rt k) = k ∧ dm (rt k) = 1
    have := Val_eq F hp 300 le_rfl (ls p 300 + r) (by omega) (by omega) 0 (by simp [c r h, o k hk]) 0 (by simp [c r h, o l hl])
    --> this : Val p 300 (nU (ls p 300 + r)) (nV (ls p 300 + r)) (nM (ls p 300 + r)) (nS (ls p 300 + r)) 0 0 = if key (ls p 300 + r) % 2 = 0 then 0 else Tb p 300 (pos p 300 (ls p 300 + r) + (0 * dm (nV (ls p 300 + r)) + 0))
    refine Eq.trans ?_ ((congrArg ((if r = 0 then -bd else 1) * ·) this).trans ?_)
    --> ⊢ … = (if r = 0 then -bd else 1) * Val p 300 (nU (ls p 300 + r)) (nV (ls p 300 + r)) (nM (ls p 300 + r)) (nS (ls p 300 + r)) 0 0
    · simp +decide only [c r h, Val, RR, mul_sum, if_true, if_false, Nat.reduceDiv]; generalize Ph p 100 = B; generalize KK p 100 = K; /-> B : FS;  K : ℕ → FS → FS → ℝ  ⊢ ∑ x ∈ powerset B ×ˢ powerset B, … * ((if r = 0 then -bd else 1) * K (602 + 398 * r) x.1 x.2) = ∑ i ∈ powerset B ×ˢ powerset B, (if r = 0 then -bd else 1) * (amp (22, 22) (rt k) 0 i.1 * (amp (↑(ox p), ↑(oy p)) (rt l) 0 i.2 * K (602 + 398 * r) i.1 i.2)) -/ exact sum_congr rfl fun _ _ => by ring
    --> ⊢ ((if r = 0 then -bd else 1) * if key (ls p 300 + r) % 2 = 0 then 0 else Tb p 300 (pos p 300 (ls p 300 + r) + (0 * dm (nV (ls p 300 + r)) + 0))) = …
    · simp only [mul_ite, mul_zero, zero_mul, add_zero]
  --> ⊢ ∀ (S T : FS), amp (22, 22) (rt k) 0 S ≠ 0 → amp (↑(ox p), ↑(oy p)) (rt l) 0 T ≠ 0 → S ⊆ Ph p 100 ∧ T ⊆ Ph p 100 ∧ KE S T = ∑ r ∈ range 2, (if r = 0 then -bd else 1) * KK p 100 (602 + 398 * r) S T
  intro S T s t
  --> S T : FS;  s : amp (22, 22) (rt k) 0 S ≠ 0;  t : amp (↑(ox p), ↑(oy p)) (rt l) 0 T ≠ 0
  have u : S ⊆ Ph p 100 := fun z m => let ⟨i, a, j, b, h⟩ := rt_box F hk s m; has_mem (e i a j b) h
  have v : T ⊆ Ph p 100 := fun z m => let ⟨i, a, j, b, h⟩ := rt_box F hl t m; has_mem (f i a j b) h
  refine ⟨u, v, ?_⟩
  --> ⊢ KE S T = ∑ r ∈ range 2, (if r = 0 then -bd else 1) * KK p 100 (602 + 398 * r) S T
  suffices KK p 100 602 S T = idk S T ∧ KK p 100 1000 S T = ∑ y ∈ S, hh y S T by simp [sum_range_succ, KE, this]; /-> this : KK p 100 602 S T = idk S T ∧ KK p 100 1000 S T = ∑ y ∈ S, hh y S T  ⊢ ∑ y ∈ S, hh y S T - bd * idk S T = -(bd * idk S T) + ∑ y ∈ S, hh y S T -/ ring
  constructor
  --> ⊢ KK p 100 602 S T = idk S T
  · obtain ⟨y, m, -⟩ := (rt_supp F hk s 0 (by simp)).2
    --> y : Site;  m : y ∈ S
    rw [KK, if_neg (by simp), PP, prod_congr (s₂ := Ph p 100) rfl (g := fun z => C (if bt S z = bt T z then 1 else 0)) (by exact forall_mem_image.2 fun i h => wp_far (far i (mem_range.1 h)) _ _), ← map_prod, cf, coeff_mul_C, prod_dl, inter_eq_left.2 u, inter_eq_left.2 v]
    --> ⊢ ((1 + X + X ^ 2).coeff (602 % 3) * if S = T then 1 else 0) = idk S T
    simp [idk, ne_empty_of_mem m, coeff_one, coeff_X]
  --> ⊢ KK p 100 1000 S T = ∑ y ∈ S, hh y S T
  trans ∑ j ∈ range 100, ∑ y ∈ S, (if YY p j = y then 1 else 0) * hh y S T
  --> ⊢ KK p 100 1000 S T = ∑ j ∈ range 100, ∑ y ∈ S, (if YY p j = y then 1 else 0) * hh y S T
  · rw [KK, if_pos rfl]; refine sum_congr rfl fun j h => ?_
    --> j : ℕ;  h : j ∈ range 100
    --> ⊢ (if yx p j = 99 then 0 else cf 2 (PP p 100 j S T)) = ∑ y ∈ S, (if YY p j = y then 1 else 0) * hh y S T
    rw [sum_eq_single (YY p j) (by intro _ _ h; simp [h.symm]) (by simp +contextual [hh]), if_pos rfl, one_mul]; split_ifs with n
    --> n : yx p j = 99  ⊢ 0 = hh (YY p j) S T
    · by_contra h; /-> h : ¬0 = hh (YY p j) S T  ⊢ False -/ simpa [YY, n] using G s t (hh_ne (Ne.symm h))
    --> n : ¬yx p j = 99  ⊢ cf 2 (PP p 100 j S T) = hh (YY p j) S T
    obtain ⟨a, b, w⟩ := (F.2.2.2.2.2.2.1 p hp j (mem_range.1 h)).resolve_left n
    --> a : 0 < yx p j;  b : 0 < yy p j
    --> w : ∀ a < 3, ∀ b < 3, a ≠ 1 ∧ b ≠ 1 ∨ has p (yx p j + a - 1) (yy p j + b - 1) ≠ 0
    have N (z) (h : z = YY p j ∨ z ∈ neighbours (YY p j)) : z ∈ Ph p 100 := by
      simp only [mem_nb, YY, Prod.ext_iff] at h
      --> h : z.1 = ↑(yx p j) ∧ z.2 = ↑(yy p j) ∨ z.2 = ↑(yy p j) ∧ (z.1 = ↑(yx p j) + 1 ∨ z.1 + 1 = ↑(yx p j)) ∨ z.1 = ↑(yx p j) ∧ (z.2 = ↑(yy p j) + 1 ∨ z.2 + 1 = ↑(yy p j))
      exact has_mem ((w (z.1 + 1 - yx p j).toNat (by omega) (z.2 + 1 - yy p j).toNat (by omega)).resolve_left (by omega)) (by ext <;> simp only <;> omega)
    exact (hh_eq u v (N _ (.inl rfl)) fun z h => N z (.inr h)).symm
  --> ⊢ ∑ j ∈ range 100, ∑ y ∈ S, (if YY p j = y then 1 else 0) * hh y S T = ∑ y ∈ S, hh y S T
  rw [sum_comm]; congr! 1 with y; by_cases h : hh y S T = 0; /-> y : Site;  a✝ : y ∈ S;  h : hh y S T = 0  ⊢ ∑ x ∈ range 100, (if YY p x = y then 1 else 0) * hh y S T = hh y S T -/ simp [h]
  --> y : Site;  a✝ : y ∈ S;  h : ¬hh y S T = 0
  --> ⊢ ∑ x ∈ range 100, (if YY p x = y then 1 else 0) * hh y S T = hh y S T
  rw [← sum_mul, (G s t (hh_ne h)).2.2, one_mul]
lemma qq_far (F : Facts) {k l d} (hk : k < sz 0) (hl : l < sz 0) (h : d ∉ Problem.box 1) : qq k l 0 d = 0 := by
  refine finsum_eq_zero_of_forall_eq_zero fun ⟨S, T⟩ => ?_
  --> x✝ : FS × FS;  S T : FS
  --> ⊢ amp 0 (rt k) 0 (S, T).1 * amp d (rt l) 0 (S, T).2 * KE (S, T).1 (S, T).2 = 0
  by_contra n; simp only [mul_eq_zero, not_or] at n
  --> n : (¬amp 0 (rt k) 0 S = 0 ∧ ¬amp d (rt l) 0 T = 0) ∧ ¬KE S T = 0  ⊢ False
  have G (y) : ¬(y ∈ S ∧ y ∈ T ∧ Agr (neighbours y) S T) := fun g => h <| by
    --> y : Site;  g : y ∈ S ∧ y ∈ T ∧ Agr (neighbours y) S T  ⊢ d ∈ Problem.box 1
    have E (o) (ho : o < 4) : dZ k o y 0 - dZ l o y d ∈ Icc (-1) 1 := by
      have E (z) : dZ k o z 0 - dZ k o y 0 = dZ l o z d - dZ l o y d ∧ (z ∈ neighbours y → dZ l o y d ≤ dZ l o z d + 1) := by simp only [dZ, mem_nb]; split_ifs <;> omega
      obtain ⟨f, u, p⟩ := rt_supp F hk n.1.1 o ho
      --> f : ∀ z ∈ S, 0 < dZ k o z 0;  u : Site;  p : u ∈ S ∧ dZ k o u 0 = 1
      obtain ⟨f', v, q⟩ := rt_supp F hl n.1.2 o ho
      --> f' : ∀ z ∈ T, 0 < dZ l o z d;  v : Site;  q : v ∈ T ∧ dZ l o v d = 1
      have := f y; have := f v; have := f' y; have := f' u; have := E u; have := E v; have a : dZ k o y 0 ≤ dZ l o y d ∨ dZ k o y 0 ≤ 2 := (em _).elim (fun h => by have := (E u).2 h; omega) fun h => by have := f' u ((g.2.2 u h).1 p.1); omega
      --> this✝⁴ : y ∈ S → 0 < dZ k o y 0;  this✝³ : v ∈ S → 0 < dZ k o v 0;  this✝² : y ∈ T → 0 < dZ l o y d
      --> this✝¹ : u ∈ T → 0 < dZ l o u d
      --> this✝ : dZ k o u 0 - dZ k o y 0 = dZ l o u d - dZ l o y d ∧ (u ∈ neighbours y → dZ l o y d ≤ dZ l o u d + 1)
      --> this : dZ k o v 0 - dZ k o y 0 = dZ l o v d - dZ l o y d ∧ (v ∈ neighbours y → dZ l o y d ≤ dZ l o v d + 1)
      have b : dZ l o y d ≤ dZ k o y 0 ∨ dZ l o y d ≤ 2 := (em _).elim (fun h => by have := (E v).2 h; omega) fun h => by have := f v ((g.2.2 v h).2 q.1); /-> h : v ∉ neighbours y;  this : 0 < dZ k o v 0  ⊢ dZ l o y d ≤ dZ k o y 0 ∨ dZ l o y d ≤ 2 -/ omega
      have := f y g.1; have := f' y g.2.1; rw [mem_Icc]; /-> this✝ : 0 < dZ k o y 0;  this : 0 < dZ l o y d  ⊢ -1 ≤ dZ k o y 0 - dZ l o y d ∧ dZ k o y 0 - dZ l o y d ≤ 1 -/ omega
    have a := E 1; have b := E 3; simp [dZ] at a b; rw [mem_bx]; /-> a : -1 ≤ d.1 ∧ d.1 ≤ 1;  b : -1 ≤ d.2 ∧ d.2 ≤ 1  ⊢ (-↑1 ≤ d.1 ∧ d.1 ≤ ↑1) ∧ -↑1 ≤ d.2 ∧ d.2 ≤ ↑1 -/ omega
  obtain ⟨y, m, -⟩ := (rt_supp F hk n.1.1 0 (by simp)).2
  --> y : Site;  m : y ∈ S
  refine n.2 ?_; rw [KE, sum_eq_zero fun y _ => by_contra fun h => G y (hh_ne h), idk, if_neg fun h : S = T => G y (by simp [← h, m, Agr])]; simp
attribute [local irreducible] qq
def cc (d : Site) : ℝ := ∑ k ∈ range (sz 0), ∑ l ∈ range (sz 0), qq k l 0 d
lemma sum9 (f : Site → ℝ) : ∑ d ∈ Problem.box 1, f d = ∑ i ∈ range 3, ∑ j ∈ range 3, f (i - 1, j - 1) := by
  simp [Problem.box, sum_product, show Icc (-1 : ℤ) 1 = {-1, 0, 1} from rfl, sum_range_succ, add_assoc]
lemma qq0 (k l x d) : qq k l x d = qq k l 0 (d - x) := by simpa using qq_sh k l 0 (d - x) x
lemma cc_neg (F : Facts) : ∑ d ∈ Problem.box 1, cc d < 0 := by
  obtain ⟨a, b, -⟩ := F.2.2.2.2.2.2.2
  --> a : ∀ l < sz 0, ∀ k < l + 1, ∀ i < 3, ∀ j < 3, okp k l (i + 21) (j + 21) (pid k l i j) = 1 ∧ cov (pid k l i j) k 22 22 = 1 ∧ cov (pid k l i j) l (i + 21) (j + 21) = 1
  --> b : (∑ k ∈ range (sz 0), ∑ l ∈ range (sz 0), ∑ i ∈ range 3, ∑ j ∈ range 3, if pid (min k l) (max k l) i j < sz 2 then pv (pid (min k l) (max k l) i j) else 0) < 0
  refine Eq.trans_lt ?_ b; simp only [cc, sum_comm (s := Problem.box 1)]
  --> ⊢ ∑ x ∈ range (sz 0), ∑ y ∈ range (sz 0), ∑ x_1 ∈ Problem.box 1, qq x y 0 x_1 = ∑ k ∈ range (sz 0), ∑ l ∈ range (sz 0), ∑ i ∈ range 3, ∑ j ∈ range 3, if pid (min k l) (max k l) i j < sz 2 then pv (pid (min k l) (max k l) i j) else 0
  refine sum_congr rfl fun k hk => sum_congr rfl fun l hl => ?_
  --> k : ℕ;  hk : k ∈ range (sz 0);  l : ℕ;  hl : l ∈ range (sz 0)  ⊢ ∑ x ∈ Problem.box 1, qq k l 0 x = …
  rw [mem_range] at hk hl; wlog h : k ≤ l generalizing k l
  --> hk : k < sz 0;  hl : l < sz 0
  --> this : ∀ k < sz 0, ∀ l < sz 0, k ≤ l → ∑ x ∈ Problem.box 1, qq k l 0 x = ∑ i ∈ range 3, ∑ j ∈ range 3, if pid (min k l) (max k l) i j < sz 2 then pv (pid (min k l) (max k l) i j) else 0
  --> h : ¬k ≤ l
  · rw [min_comm, max_comm, ← this l hl k hk (by omega)]
    --> ⊢ ∑ x ∈ Problem.box 1, qq k l 0 x = ∑ x ∈ Problem.box 1, qq l k 0 x
    exact sum_equiv (.neg _) (fun d => by simp [mem_bx]; omega) fun d _ => by rw [qq_sym, qq0]; /-> d : Site;  x✝ : d ∈ Problem.box 1  ⊢ qq l k 0 (0 - d) = qq l k 0 ((Equiv.neg Site) d) -/ simp
  --> hk : k < sz 0;  hl : l < sz 0;  h : k ≤ l
  rw [sum9, min_eq_left h, max_eq_right h]; refine sum_congr rfl fun i u => sum_congr rfl fun j v => ?_
  --> i : ℕ;  u : i ∈ range 3;  j : ℕ;  v : j ∈ range 3
  --> ⊢ qq k l 0 (↑i - 1, ↑j - 1) = if pid k l i j < sz 2 then pv (pid k l i j) else 0
  rw [← qq_pv F hk hl (a l hl k (by omega) i (mem_range.1 u) j (mem_range.1 v)), qq0 _ _ (22, 22)]; refine congrArg _ ?_; /-> ⊢ (↑i - 1, ↑j - 1) = (↑(i + 21), ↑(j + 21)) - (22, 22) -/ ext <;> simp <;> omega
lemma tent (n : ℕ) {d : Site} (h : d ∈ Problem.box 1) : (∑ x ∈ Problem.box n, if x + d ∈ Problem.box n then (1:ℝ) else 0) = (2*n+1-d.1.natAbs : ℕ) * (2*n+1-d.2.natAbs : ℕ) := by
  rw [sum_boole, show filter _ _ = Icc (max (-n : ℤ) (-n-d.1)) (min n (n-d.1)) ×ˢ Icc (max (-n : ℤ) (-n-d.2)) (min n (n-d.2)) by ext; simp only [mem_filter, mem_bx, mem_product, mem_Icc, Prod.fst_add, Prod.snd_add]; omega, card_product, Nat.cast_mul]
  --> ⊢ ↑(#(Icc (max (-↑n) (-↑n - d.1)) (min (↑n) (↑n - d.1)))) * ↑(#(Icc (max (-↑n) (-↑n - d.2)) (min (↑n) (↑n - d.2)))) = …
  congr 2 <;> rw [Int.card_Icc] <;> omega
lemma upper_bd (F : Facts) : Upper bd := by
  obtain ⟨n, h⟩ : ∃ n : ℕ, ∑ d ∈ Problem.box 1, (2*n+1-d.1.natAbs : ℕ) * (2*n+1-d.2.natAbs : ℕ) * cc d < 0 := by
    have a := cc_neg F
    --> a : ∑ d ∈ Problem.box 1, cc d < 0
    let b := 2 * cc (0,0) + cc (0,1) + cc (1,0) + cc (0,-1) + cc (-1,0)
    obtain ⟨n, h⟩ := exists_lt_nsmul (neg_pos.2 a) (|b| + |cc (0,0)|)
    --> n : ℕ;  h : |b| + |cc (0, 0)| < n • -∑ d ∈ Problem.box 1, cc d
    refine ⟨n+1, Eq.trans_lt (b := 4*(n+1)^2 * ∑ d ∈ Problem.box 1, cc d + 2*(n+1) * b + cc (0,0)) (by simp [sum9, sum_range_succ, b]; ring) ?_⟩
    --> ⊢ 4 * (↑n + 1) ^ 2 * ∑ d ∈ Problem.box 1, cc d + 2 * (↑n + 1) * b + cc (0, 0) < 0
    have : (0:ℝ) ≤ n := by simp
    rw [nsmul_eq_mul] at h; /-> h : |b| + |cc (0, 0)| < ↑n * -∑ d ∈ Problem.box 1, cc d -/ nlinarith [le_abs_self b, le_abs_self (cc (0,0)), abs_nonneg b, abs_nonneg (cc (0,0))]
  refine upper_of (n := n + 50) (F := fun S => ∑ x ∈ Problem.box n ×ˢ range (sz 0), amp x.1 (rt x.2) 0 S) (by norm_num [bd]) (sub_neg.1 (Eq.trans_lt ?_ h))
  --> ⊢ ∑ y ∈ Problem.box (n + 50), QF (n + 50) (fun S => ∑ x ∈ Problem.box n ×ˢ range (sz 0), amp x.1 (rt x.2) 0 S) (hh y) - bd * QF (n + 50) (fun S => ∑ x ∈ Problem.box n ×ˢ range (sz 0), amp x.1 (rt x.2) 0 S) idk = ∑ d ∈ Problem.box 1, ↑(2 * n + 1 - d.1.natAbs) * ↑(2 * n + 1 - d.2.natAbs) * cc d
  have B {x S} (h : x ∈ Problem.box n ×ˢ range (sz 0)) (s : amp x.1 (rt x.2) 0 S ≠ 0) : S ⊆ Problem.box (n+50) := fun z m => by
    --> x : Site × ℕ;  S : FS;  h : x ∈ Problem.box n ×ˢ range (sz 0);  s : amp x.1 (rt x.2) 0 S ≠ 0
    --> z : Site;  m : z ∈ S  ⊢ z ∈ Problem.box (n + 50)
    simp only [mem_product, mem_bx, mem_range] at h ⊢
    --> h : ((-↑n ≤ x.1.1 ∧ x.1.1 ≤ ↑n) ∧ -↑n ≤ x.1.2 ∧ x.1.2 ≤ ↑n) ∧ x.2 < sz 0
    --> ⊢ (-↑(n + 50) ≤ z.1 ∧ z.1 ≤ ↑(n + 50)) ∧ -↑(n + 50) ≤ z.2 ∧ z.2 ≤ ↑(n + 50)
    obtain ⟨i, _, j, _, rfl⟩ := rt_box F h.2 s m; have := F.2.2.1 _ h.2; /-> i : ℕ;  left✝¹ : i < W x.2;  j : ℕ;  left✝ : j < H x.2;  m : (↑i + x.1.1, ↑j + x.1.2) ∈ S;  this : rt x.2 < sz 1 ∧ W x.2 < 50 ∧ H x.2 < 50  ⊢ (-↑(n + 50) ≤ (↑i + x.1.1, ↑j + x.1.2).1 ∧ (↑i + x.1.1, ↑j + x.1.2).1 ≤ ↑(n + 50)) ∧ -↑(n + 50) ≤ (↑i + x.1.1, ↑j + x.1.2).2 ∧ (↑i + x.1.1, ↑j + x.1.2).2 ≤ ↑(n + 50) -/ omega
  trans ∑ x ∈ Problem.box n ×ˢ range (sz 0), ∑ d ∈ Problem.box n ×ˢ range (sz 0), qq x.2 d.2 x.1 d.1
  --> ⊢ … = ∑ x ∈ Problem.box n ×ˢ range (sz 0), ∑ d ∈ Problem.box n ×ˢ range (sz 0), qq x.2 d.2 x.1 d.1
  · rw [sum_congr rfl fun x a => sum_congr rfl fun d b => qq_eq _ _ fun S T s t => ⟨B a s, B b t, KE_eq (B a s)⟩]
    --> ⊢ … = ∑ x ∈ Problem.box n ×ˢ range (sz 0), ∑ d ∈ Problem.box n ×ˢ range (sz 0), ∑ S ∈ (Problem.box (n + 50)).powerset ×ˢ (Problem.box (n + 50)).powerset, amp x.1 (rt x.2) 0 S.1 * amp d.1 (rt d.2) 0 S.2 * (∑ y ∈ Problem.box (n + 50), hh y S.1 S.2 - bd * idk S.1 S.2)
    simp only [QF, ← sum_product' (powerset _)]
    simp only [sum_comm (t := powerset _ ×ˢ powerset _), mul_left_comm bd, mul_sum _ _ bd, ← sum_sub_distrib]; congr! 1
    --> x✝ : Finset Site × Finset Site
    --> a✝ : x✝ ∈ (Problem.box (n + 50)).powerset ×ˢ (Problem.box (n + 50)).powerset  ⊢ (long)
    simp only [← mul_sum, ← sum_mul, ← mul_sub]
  --> ⊢ ∑ x ∈ Problem.box n ×ˢ range (sz 0), ∑ d ∈ Problem.box n ×ˢ range (sz 0), qq x.2 d.2 x.1 d.1 = …
  refine Eq.trans ?_ (sum_congr rfl fun d h => by rw [← tent n h, sum_mul])
  --> ⊢ … = ∑ d ∈ Problem.box 1, ∑ i ∈ Problem.box n, (if i + d ∈ Problem.box n then 1 else 0) * cc d
  rw [sum_comm (s := Problem.box 1), sum_product]; congr! 1 with x
  --> x : Site;  a✝ : x ∈ Problem.box n
  --> ⊢ ∑ y ∈ range (sz 0), ∑ d ∈ Problem.box n ×ˢ range (sz 0), qq (x, y).2 d.2 (x, y).1 d.1 = ∑ x_1 ∈ Problem.box 1, (if x + x_1 ∈ Problem.box n then 1 else 0) * cc x_1
  simp only [sum_product, qq0 _ _ x]; rw [sum_comm]; change ∑ d ∈ _, cc (d - x) = _
  --> ⊢ ∑ d ∈ Problem.box n, cc (d - x) = ∑ x_1 ∈ Problem.box 1, (if x + x_1 ∈ Problem.box n then 1 else 0) * cc x_1
  have Z (d) (h : cc d ≠ 0) : d ∈ Problem.box 1 := by_contra fun g => h (sum_eq_zero fun k a => sum_eq_zero fun l b => qq_far F (mem_range.1 a) (mem_range.1 b) g)
  exact sum_bij_ne_zero (fun d _ _ => d - x) (fun _ _ => Z _) (by simp) (fun d _ h => ⟨x + d, by simpa using h⟩) (by simp +contextual)

end
end

section -- A.UMain

theorem main : Facts → Upper (0.4152529) := upper_bd

end
```
